# Energy of the bromine ion Br³²⁺: bounds proved in Lean

## Problem

I want rigorous lower and upper bounds on the ground-state energy of the bromine ion Br³²⁺, in hartree. It has 3 electrons, whose total spin is free. The Hamiltonian is the nonrelativistic Coulomb one, with a fixed point nucleus.

## Result

The exact value is between -1342.73549091128205789 and -1342.73549091093900001. The bounds differ by 2.6e-13 of the size of the lower one.

## The claim in Lean 4

```lean
import Mathlib

open MeasureTheory

abbrev Space := EuclideanSpace ℝ (Fin 3)

/-- `N` quantum particles: their masses, their potential energy, and a condition on their wave function. -/
structure Particles (N : ℕ) where
  mass : Fin N → ℝ
  potential : (Fin N → Space) → ℝ
  Allowed : ((Fin N → Space) → ℝ) → Prop

def Particles.IsState {N : ℕ} (S : Particles N) (ψ : (Fin N → Space) → ℝ) : Prop :=
  ContDiff ℝ (⊤ : ℕ∞) ψ ∧ HasCompactSupport ψ ∧ S.Allowed ψ ∧ ∫ x, ψ x ^ 2 = 1

noncomputable def kinetic {N : ℕ} (mass : Fin N → ℝ) (ψ : (Fin N → Space) → ℝ)
    (x : Fin N → Space) : ℝ :=
  ∑ i, ∑ k, fderiv ℝ ψ x (Pi.single i (EuclideanSpace.single k 1)) ^ 2 / (2 * mass i)

noncomputable def Particles.energy {N : ℕ} (S : Particles N) (ψ : (Fin N → Space) → ℝ) : ℝ :=
  ∫ x, (kinetic S.mass ψ x + S.potential x * ψ x ^ 2)

noncomputable def Particles.groundEnergy {N : ℕ} (S : Particles N) : ℝ :=
  sInf (S.energy '' {ψ | S.IsState ψ})

/-- The Pauli principle for electrons, of which the first `up` have spin up and the rest spin down. -/
def Pauli {N : ℕ} (up : ℕ) (ψ : (Fin N → Space) → ℝ) : Prop :=
  ∀ i j : Fin N, i ≠ j → (i.val < up ↔ j.val < up) → ∀ x, ψ (x ∘ Equiv.swap i j) = -ψ x

/-- The Coulomb energy of electrons at `x`, among nuclei given as (charge, position). -/
noncomputable def coulomb {N : ℕ} (nuclei : List (ℝ × Space)) (x : Fin N → Space) : ℝ :=
  ∑ i, ((∑ j ∈ Finset.Iio i, 1 / ‖x i - x j‖) - (nuclei.map fun n => n.1 / ‖x i - n.2‖).sum)

/-- The Coulomb repulsion of the nuclei, with each pair counted once. -/
noncomputable def nuclearRepulsion : List (ℝ × Space) → ℝ
  | [] => 0
  | n :: rest => (rest.map fun m => n.1 * m.1 / ‖n.2 - m.2‖).sum + nuclearRepulsion rest

/-- `N` electrons, `up` of them with spin up, among fixed nuclei. -/
noncomputable def molecule (N up : ℕ) (nuclei : List (ℝ × Space)) : Particles N where
  mass _ := 1
  potential x := coulomb nuclei x + nuclearRepulsion nuclei
  Allowed := Pauli up

/-- The same particles, with a further condition on their wave function. -/
def Particles.restrict {N : ℕ} (S : Particles N) (P : ((Fin N → Space) → ℝ) → Prop) : Particles N :=
  { S with Allowed := fun ψ => S.Allowed ψ ∧ P ψ }

/-- The same particles, with `V` added to their potential energy. -/
def Particles.perturb {N : ℕ} (S : Particles N) (V : (Fin N → Space) → ℝ) : Particles N :=
  { S with potential := fun x => S.potential x + V x }

/-- The energy levels, by the min-max principle. They are counted from 0, with multiplicity. -/
noncomputable def Particles.level {N : ℕ} (S : Particles N) (k : ℕ) : ℝ :=
  sInf {E | ∃ ψ : Fin (k + 1) → (Fin N → Space) → ℝ, ∀ c : Fin (k + 1) → ℝ, ∑ a, c a ^ 2 = 1 →
    S.IsState (∑ a, c a • ψ a) ∧ S.energy (∑ a, c a • ψ a) ≤ E}

noncomputable def mean {N : ℕ} (f ψ : (Fin N → Space) → ℝ) : ℝ :=
  ∫ x, f x * ψ x ^ 2

/-- The value of `A` in the ground state, or its least value if there are several: the lower limit of
`A ψ` as the energy of `ψ` tends to the lowest. -/
noncomputable def Particles.groundValue {N : ℕ} (S : Particles N) (A : ((Fin N → Space) → ℝ) → ℝ) : ℝ :=
  sSup {a | ∃ ε > 0, ∀ ψ, S.IsState ψ → S.energy ψ ≤ S.groundEnergy + ε → a ≤ A ψ}

noncomputable def nuclei : List (ℝ × Space) :=
  [(35, !₂[0, 0, 0])]

noncomputable def quantity : ℝ :=
  (molecule 3 2 nuclei).groundEnergy

def Claim (bound : ℝ) : Prop :=
  bound ≤ quantity
```

## Numerical facts

These assertions were checked in ball arithmetic. The proof assumes them, as the proposition `Facts` about exact real numbers, with their definitions in the namespace `Numerics`. A body of `...` stands for an array in the certificate.

```python
def qm_exp_moment(n: Nat, a: Real) -> Real:
    return factorial(n) / a ** (n + 1)

def qm_exp_tail(n: Nat, a: Real, x: Real) -> Real:
    return qm_exp_moment(n, a) * (exp(-a * x) * sum((a * x) ** k / factorial(k) for k in range(n + 1)))

# The rate must be exactly 0 or provably not 0. A small rate needs more bits.
def qm_exp_between(n: Nat, a: Real, x: Real, y: Real) -> Real:
    return (y ** (n + 1) - x ** (n + 1)) / (n + 1) if a == 0 else qm_exp_tail(n, a, x) - qm_exp_tail(n, a, y)

def qm_exp_two_centre(m: Nat, n: Nat, a: Real, b: Real, h: Real) -> Real:
    return 2 * pi * h ** (m + n + 1) * sum(
        choose(m, i) * choose(n, j) * (-1) ** j
        * (qm_exp_tail(m - i + (n - j), h * (a + b), 1) * qm_exp_between(i + j, h * (a - b), -1, 1))
        for i in range(m + 1) for j in range(n + 1))

def qm_exp_quadrant(l: Nat, m: Nat, n: Nat, a: Real, b: Real) -> Real:
    return sum(choose(n, k) * (qm_exp_moment(l + k, a) * qm_exp_moment(m + (n - k), b)) for k in range(n + 1))

def qm_hylleraas(l: Nat, m: Nat, n: Nat, a: Real, b: Real, c: Real) -> Real:
    return 16 * pi ** 2 * sum(
        choose(l, i) * choose(m, j)
        * (qm_exp_moment(i + j, a + b) * qm_exp_quadrant(l - i, m - j, n, a + c, b + c))
        for i in range(l + 1) for j in range(m + 1))

bits = 320
def pm(o: Nat, i: Nat) -> Nat:
    return (o + (1 + o // 3 % 2) * i) % 3
def dg(k: Nat, i: Nat) -> Nat:
    return k // 64 ** i % 64
def sh(s: Nat, i: Nat) -> Nat:
    return dg((((((2181570690 if s < 1 else 2181570689) if s < 2 else (2181570688 if s < 3 else 2181308546)) if s < 4 else ((2181046402 if s < 5 else 1056898) if s < 6 else (34087168 if s < 7 else 34087043))) if s < 8 else (((34087169 if s < 9 else 2148024448) if s < 10 else (2148016259 if s < 11 else 2148024449)) if s < 12 else ((2181570626 if s < 13 else 2181570562) if s < 14 else (2164793474 if s < 15 else (2148016258 if s < 16 else 67117186))))) if s < 17 else ((((2181054466 if s < 18 else 2181046466) if s < 19 else (2181054530 if s < 20 else 34086916)) if s < 21 else ((34087106 if s < 22 else 34086980) if s < 23 else (2181566594 if s < 24 else 2181562498))) if s < 25 else (((1107828866 if s < 26 else 34087042) if s < 27 else (4294975618 if s < 28 else 2148008068)) if s < 29 else ((2148020354 if s < 30 else 2148012164) if s < 31 else (2181038338 if s < 32 else (2181050498 if s < 33 else 2181042434)))))), i)
def sten(k: Nat, s: Nat, en: Real, a0: Real, a1: Real, a2: Real, e0: Real, e1: Real, e2: Real, e3: Real, e4: Real, e5: Real) -> Real:
    return (0 if k < 2 else ((((((-a0**2/2 - a1**2/2 - a2**2/2 - en) if s < 1 else (a0*(2*e0 + e4 + e5 + 2)/2 - 35)) if s < 2 else ((-e0*(e0 + e4 + e5 + 1)/2) if s < 3 else (1))) if s < 4 else (((-e3*(e1 + e2 + 2*e3 + e4 + e5 + 2)/2) if s < 5 else (e4*e5/2)) if s < 6 else ((e0*e5/2) if s < 7 else (a0*e5/2)))) if s < 8 else ((((-a0*e5/2) if s < 9 else (e0*e4/2)) if s < 10 else ((a0*e4/2) if s < 11 else (-a0*e4/2))) if s < 12 else (((a1*(2*e1 + e3 + e5 + 2)/2 - 35) if s < 13 else (-e1*(e1 + e3 + e5 + 1)/2)) if s < 14 else ((1) if s < 15 else ((-e4*(e0 + e2 + e3 + 2*e4 + e5 + 2)/2) if s < 16 else (e3*e5/2)))))) if s < 17 else (((((e1*e3/2) if s < 18 else (a1*e3/2)) if s < 19 else ((-a1*e3/2) if s < 20 else (e1*e5/2))) if s < 21 else (((a1*e5/2) if s < 22 else (-a1*e5/2)) if s < 23 else ((a2*(2*e2 + e3 + e4 + 2)/2 - 35) if s < 24 else (-e2*(e2 + e3 + e4 + 1)/2)))) if s < 25 else ((((1) if s < 26 else (-e5*(e0 + e1 + e3 + e4 + 2*e5 + 2)/2)) if s < 27 else ((e3*e4/2) if s < 28 else (e2*e4/2))) if s < 29 else (((a2*e4/2) if s < 30 else (-a2*e4/2)) if s < 31 else ((e2*e3/2) if s < 32 else ((a2*e3/2) if s < 33 else (-a2*e3/2)))))))) + (e4 if k == 0 and s == 15 else 0) + (e3 if k == 1 and s == 4 else 0) - ((e4 if s == 15 else e3 if s == 4 else e2 if s == 24 else -a2 if s == 23 else 0) if k == 2 else 0)

def qmax() -> Nat: ...
@table(56, qmax() + 60, 30)
def gc(l: Nat, q: Nat, s: Nat) -> Real:
    return 0 if qmax() + 59 < q + l else ((1 if s == 0 and (l == 0 or q == 0) else 0) if l < 2 else 0 if l // 2 < s else gc(l - 2, q, s) - 2 * real(q) / (2 * real(q) - 1) * gc(l - 2, q - 1, s) + (0 if s == 0 else gc(l - 2, q, s - 1) - (2 * real(q) + 2) / (2 * real(q) + 3) * gc(l - 2, q + 1, s - 1)))
@table(90, 30)
def cb(t: Nat, p: Nat) -> Real:
    return 1 if p == 0 else real(t) + 1 if p == 1 else 4 / 3 * ((2 * real(p) - 1) ** 2 * cb(t, p - 1) + (2 * real(p) - 1) * (2 * real(p) - 3) * real(t) ** 2 * cb(t, p - 2))
def aeps(l: Nat, m: Nat, n: Nat, q: Nat) -> Real:
    t = l // 2 + m // 2 + n // 2
    return cb(t, l // 2) * cb(t, m // 2) * cb(t, n // 2) / (4 * real(q) ** (2 * t) * (real(q) - 1)) if l % 2 == 0 and m % 2 == 0 and n % 2 == 0 else 0
def qok(l: Nat, m: Nat, n: Nat, q: Nat) -> Nat:
    return 1 if q <= qmax() and l < 56 and m < 56 and n < 56 and ((l % 2 == 0 and m % 2 == 0 and n % 2 == 0 and l <= q and m <= q and n <= q and 2 <= q) or (l % 2 == 1 and l // 2 < q) or (m % 2 == 1 and m // 2 < q) or (n % 2 == 1 and n // 2 < q)) else 0
def ang(l: Nat, m: Nat, n: Nat, q: Nat, g: Nat, h: Nat) -> Real:
    return sum((gc(l, h - s - u, s) * gc(m, h - s - u, u) * gc(n, h - s - u, g + s - l // 2) / real((2 * (h - s - u) + 1) ** 2) if s + u <= h and h - s - u < q and l // 2 <= g + s and g + s - l // 2 <= n // 2 else 0) for s in range(l // 2 + 1) for u in range(m // 2 + 1))

def ng() -> Nat: ...
def xmax() -> Nat: ...
def ga(g: Nat, i: Nat) -> Real: ...
def gn(g: Nat) -> Nat: ...
def pwi(a: Real, c: Real, j: Nat, n: Nat) -> Real:
    return (log(a + c) - log(c)) / a if j + 1 == n else ((a + c) ** (j + 1) / (a + c) ** n - c ** (j + 1) / c ** n) / (a * (real(j) + 1 - n))
@table(ng(), 6)
def ra(g: Nat, k: Nat) -> Real:
    return ga(g, k) if k < 3 else ga(g, 0) + ga(g, 1) + ga(g, 2) - ga(g, k - 3)
@table(ng(), 6)
def rc(g: Nat, k: Nat) -> Real:
    return ga(g, 0) + ga(g, 1) + ga(g, 2) - ra(g, k)
@table(ng(), 6)
def rs(g: Nat, k: Nat) -> Real:
    return (ra(g, k) + rc(g, k)) / (ra(g, k) + rc(g, k)) ** gn(g)
@table(ng(), 6, 61)
def mue(g: Nat, k: Nat, a: Nat) -> Real:
    return sum(choose(a, j) * (-rc(g, k)) ** (a - j) / ra(g, k) ** a * pwi(ra(g, k), rc(g, k), j, gn(g)) for j in range(a + 1))
@table(ng(), 6, xmax() + 1)
def muf(g: Nat, k: Nat, a: Nat) -> Real:
    return mue(g, k, a) if a <= gn(g) else (max(0, min(1 / rc(g, k) ** gn(g), (rs(g, k) - rc(g, k) * a * muf(g, k, a - 1)) / (ra(g, k) * (real(a) + 1 - gn(g))))))
@table(ng(), 6, xmax() + 1)
def mub(g: Nat, k: Nat, j: Nat) -> Real:
    return muf(g, k, xmax()) if j == 0 else 0 if rc(g, k) <= ra(g, k) else (rs(g, k) - ra(g, k) * (real(xmax() - j) + 2 - gn(g)) * mub(g, k, j - 1)) / (rc(g, k) * (real(xmax() - j) + 1))
def mu(g: Nat, k: Nat, a: Nat) -> Real:
    return mub(g, k, xmax() - a) if ra(g, k) < rc(g, k) and a <= xmax() else muf(g, k, a)
@table(ng(), 6, xmax() + 1)
def nuz(g: Nat, k: Nat, a: Nat) -> Real:
    return sum(ra(g, k) * (ra(g, k) + rc(g, k)) ** j / (ra(g, k) + rc(g, k)) ** gn(g) * pwi(ra(g, k), rc(g, k), 0, j + 1) for j in range(gn(g))) if a == 0 else nuz(g, k, a - 1) - mu(g, k, a - 1)
def nu(m: Nat, g: Nat, k: Nat, a: Nat) -> Real:
    return nuz(g, k, a) if m == 0 else mu(g, k, a + 1) - 1 / (ra(g, k) + rc(g, k)) ** gn(g) / 2

def nk() -> Nat: ...
def smax() -> Nat: ...
def sz(i: Nat) -> Nat: ...
def ex(i: Nat, j: Nat, k: Nat) -> Nat: ...
def pa(i: Nat, j: Nat) -> Real: ...
def cf(i: Nat, j: Nat, k: Nat) -> Real: ...
def spn(i: Nat) -> Nat: ...
def ixx(i: Nat, j: Nat, k: Nat) -> Nat: ...
def src(i: Nat, j: Nat, k: Nat) -> Nat: ...
def eh() -> Real: ...
def el() -> Real: ...
def ener() -> Real:
    return eh() + el()
def shf(s: Nat, i: Nat) -> Nat:
    return 1 if s == 7 else 2 if i == s else 0
def so(b: Nat) -> Nat:
    return min(b - (nk() + 1), nk())
def st(a: Nat, k: Nat, j: Nat, s: Nat) -> Real:
    return sten(k, s, ener(), pa(a, 0), pa(a, 1), pa(a, 2), ex(a, j, 0), ex(a, j, 1), ex(a, j, 2), ex(a, j, 3), ex(a, j, 4), ex(a, j, 5))
def kd(b: Nat) -> Nat:
    return 3 if b <= 2 * nk() else b - (2 * nk() + 1)
def cz(a: Nat, j: Nat) -> Real:
    return cf(a, j, 0) + cf(a, j, 1)
def sgn(a: Nat, v: Nat) -> Real:
    return 1 if v % 2 == 0 or spn(a) == 0 else -1
@table(2 * nk() + 4, smax())
def co(b: Nat, r: Nat) -> Real:
    return cz(b, r) if b <= nk() else sum((cz(so(b), src(b, 2 * r + f, s)) * st(so(b), kd(b), src(b, 2 * r + f, s), s) * sgn(so(b), 2 * r + f) if src(b, 2 * r + f, s) < sz(so(b)) and ixx(b, src(b, 2 * r + f, s), s) == 2 * r + f else 0) for f in range(2) for s in range(34))
assert all(0 < pa(b, i) for b in range(2 * nk() + 4) for i in range(3))
assert all(b <= nk() or all(pa(b, i) == pa(so(b), i) for i in range(3)) for b in range(2 * nk() + 4))
assert all(b <= nk() or all(2 <= ex(b, r, 0) + ex(b, r, 1) + ex(b, r, 5) and 2 <= ex(b, r, 0) + ex(b, r, 2) + ex(b, r, 4) and 2 <= ex(b, r, 1) + ex(b, r, 2) + ex(b, r, 3) for r in range(sz(b))) for b in range(2 * nk() + 4))
assert all(b <= nk() or all(st(so(b), kd(b), j, s) == 0 or (ixx(b, j, s) // 2 < sz(b) and src(b, ixx(b, j, s), s) == j and (ixx(b, j, s) % 2 == 0 or b <= 2 * nk()) and all(ex(b, ixx(b, j, s) // 2, pm(ixx(b, j, s) % 2 * 4, i)) + 1 == ex(so(b), j, i) + sh(s, i) and ex(b, ixx(b, j, s) // 2, 3 + pm(ixx(b, j, s) % 2 * 4, i)) + 1 == ex(so(b), j, 3 + i) + sh(s, 3 + i) for i in range(3))) for j in range(sz(so(b))) for s in range(34)) for b in range(2 * nk() + 4))
assert all(pa(a, 0) == pa(a, 1) for a in range(nk()))
assert all(ex(b, r, i) < 30 for b in range(2 * nk() + 4) for r in range(sz(b)) for i in range(6))

def uu(z: Nat, i: Nat) -> Real:
    return (-2 if i == 2 else 1) if z == 0 else (1 if i == 0 else -1 if i == 1 else 0)
def cp(z: Nat, y: Nat, p: Nat) -> Real:
    return 6 * sum(uu(z, i) * uu(y, pm(p, i)) for i in range(3))

def nc(i: Nat) -> Nat: ...
def ck(i: Nat, j: Nat) -> Nat: ...
def cd(i: Nat, j: Nat) -> Nat: ...
def cq(i: Nat, j: Nat) -> Nat: ...
def cv(i: Nat, j: Nat) -> Nat: ...
def off(i: Nat, j: Nat, k: Nat) -> Nat: ...
def cid(i: Nat, j: Nat) -> Nat: ...
def am(i: Nat, j: Nat) -> Nat: ...
def lz(i: Nat, j: Nat) -> Nat: ...
def rk(i: Nat) -> Nat: ...
def urk(i: Nat) -> Nat: ...
def nt(i: Nat) -> Nat: ...
def tk(i: Nat, j: Nat, k: Nat) -> Nat: ...
def tw(i: Nat, j: Nat) -> Real: ...
def tc(i: Nat, j: Nat, k: Nat) -> Real: ...
def bis(t: Nat, w: Nat, p: Nat, lo: Nat, hi: Nat, f: Nat) -> Nat:
    return lo if f == 0 else (bis(t, w, p, (lo + hi) // 2, hi, f - 1) if off(t, w, (lo + hi) // 2) <= p else bis(t, w, p, lo, (lo + hi) // 2, f - 1))
def cls(t: Nat, w: Nat, p: Nat) -> Nat:
    return bis(t, w, p, 0, nc(t), 15)
def cl(t: Nat, c: Nat, i: Nat) -> Nat:
    return dg(ck(t, c), i)
def cw(t: Nat, c: Nat) -> Nat:
    return cl(t, c, 0) // 2 + cl(t, c, 1) // 2 + cl(t, c, 2) // 2 + 1
def sel(k: Nat, a: Nat, b: Nat, c: Nat) -> Nat:
    return a if k == 0 else b if k == 1 else c
def good(t: Nat, c: Nat, i: Nat, j: Nat, k: Nat) -> Nat:
    return 1 if 3 <= i + j + cl(t, c, 2) + 4 * (t % 2) and 3 <= i + k + cl(t, c, 1) + 4 * (t % 2) and 3 <= j + k + cl(t, c, 0) + 4 * (t % 2) else 0
def ikey(t: Nat, p: Nat) -> Nat:
    c = cls(t, 2, p)
    k = ck(t, c) * 262144 + urk(p - off(t, 2, c))
    return k + 1 if c < nc(t) and k // 262144 == ck(t, c) and dg(k, 0) + dg(k, 1) + dg(k, 2) <= cd(t, c) and good(t, c, dg(k, 0), dg(k, 1), dg(k, 2)) == 1 else 0
def ipos(t: Nat, k: Nat) -> Nat:
    return off(t, 2, cid(t, k // 262144)) + rk(k % 262144)
def pkey(b: Nat, r: Nat, s: Nat, o: Nat, p: Nat) -> Nat:
    return sum((ex(b, r, pm(p, pm(o, i))) + shf(s, pm(o, i))) * 64 ** i + (ex(b, r, 3 + pm(p, pm(o, i))) + shf(s, 3 + pm(o, i))) * 64 ** (3 + i) for i in range(3))
def atab(t: Nat, o: Nat, p: Nat) -> Real:
    c = cls(t, 0, p)
    g = (p - off(t, 0, c)) // (cq(t, c) + cw(t, c))
    h = (p - off(t, 0, c)) % (cq(t, c) + cw(t, c))
    return ang(cl(t, c, pm(o, 2)), cl(t, c, pm(o, 1)), cl(t, c, pm(o, 0)), cq(t, c), g, h)
@table(2 * ng())
def job(t: Nat) -> Nat:
    @table(6, 3)
    def al(o: Nat, i: Nat) -> Real:
        return ga(t // 2, pm(o, i))
    @table(6, am(t, 0) + 64)
    def nv(k: Nat, a: Nat) -> Real:
        return nu(t % 2, t // 2, k, a)
    @table(6, am(t, 0) + 60 if 0 < gn(t // 2) else 0)
    def u0(o: Nat, a: Nat) -> Real:
        return (nv(3 + pm(o, 2), a + 0) - nv(pm(o, 0), a)) / (real(gn(t // 2) - 0) * al(o, 1))
    @table(6, am(t, 0) + 59 if 1 < gn(t // 2) else 0)
    def u1(o: Nat, a: Nat) -> Real:
        return (real(1) * (al(o, 0) * u0(o, a + 1) + al(o, 2) * u0(o, a)) + nv(3 + pm(o, 2), a + 1) - nv(pm(o, 0), a)) / (real(gn(t // 2) - 1) * al(o, 1))
    @table(6, am(t, 0) + 58 if 2 < gn(t // 2) else 0)
    def u2(o: Nat, a: Nat) -> Real:
        return (real(2) * (al(o, 0) * u1(o, a + 1) + al(o, 2) * u1(o, a)) + nv(3 + pm(o, 2), a + 2) - nv(pm(o, 0), a)) / (real(gn(t // 2) - 2) * al(o, 1))
    @table(6, am(t, 0) + 57 if 3 < gn(t // 2) else 0)
    def u3(o: Nat, a: Nat) -> Real:
        return (real(3) * (al(o, 0) * u2(o, a + 1) + al(o, 2) * u2(o, a)) + nv(3 + pm(o, 2), a + 3) - nv(pm(o, 0), a)) / (real(gn(t // 2) - 3) * al(o, 1))
    @table(6, am(t, 0) + 56 if 4 < gn(t // 2) else 0)
    def u4(o: Nat, a: Nat) -> Real:
        return (real(4) * (al(o, 0) * u3(o, a + 1) + al(o, 2) * u3(o, a)) + nv(3 + pm(o, 2), a + 4) - nv(pm(o, 0), a)) / (real(gn(t // 2) - 4) * al(o, 1))
    … (164 more lines like those above)
        return (real(59) * (al(o, 0) * u58(o, a + 1) + al(o, 2) * u58(o, a)) + nv(3 + pm(o, 2), a + 59) - nv(pm(o, 0), a)) / (real(gn(t // 2) - 59) * al(o, 1))
    @table(6, gn(t // 2) - 0, am(t, 0))
    def v0(o: Nat, b: Nat, a: Nat) -> Real:
        return (((((u0(o, a) if b < 1 else (u1(o, a) if b < 2 else u2(o, a))) if b < 3 else ((u3(o, a) if b < 4 else u4(o, a)) if b < 5 else (u5(o, a) if b < 6 else u6(o, a)))) if b < 7 else (((u7(o, a) if b < 8 else u8(o, a)) if b < 9 else (u9(o, a) if b < 10 else u10(o, a))) if b < 11 else ((u11(o, a) if b < 12 else u12(o, a)) if b < 13 else (u13(o, a) if b < 14 else u14(o, a))))) if b < 15 else (((u15(o, a) if b < 16 else (u16(o, a) if b < 17 else u17(o, a))) if b < 18 else ((u18(o, a) if b < 19 else u19(o, a)) if b < 20 else (u20(o, a) if b < 21 else u21(o, a)))) if b < 22 else (((u22(o, a) if b < 23 else u23(o, a)) if b < 24 else (u24(o, a) if b < 25 else u25(o, a))) if b < 26 else ((u26(o, a) if b < 27 else u27(o, a)) if b < 28 else (u28(o, a) if b < 29 else u29(o, a)))))) if b < 30 else ((((u30(o, a) if b < 31 else (u31(o, a) if b < 32 else u32(o, a))) if b < 33 else ((u33(o, a) if b < 34 else u34(o, a)) if b < 35 else (u35(o, a) if b < 36 else u36(o, a)))) if b < 37 else (((u37(o, a) if b < 38 else u38(o, a)) if b < 39 else (u39(o, a) if b < 40 else u40(o, a))) if b < 41 else ((u41(o, a) if b < 42 else u42(o, a)) if b < 43 else (u43(o, a) if b < 44 else u44(o, a))))) if b < 45 else (((u45(o, a) if b < 46 else (u46(o, a) if b < 47 else u47(o, a))) if b < 48 else ((u48(o, a) if b < 49 else u49(o, a)) if b < 50 else (u50(o, a) if b < 51 else u51(o, a)))) if b < 52 else (((u52(o, a) if b < 53 else u53(o, a)) if b < 54 else (u54(o, a) if b < 55 else u55(o, a))) if b < 56 else ((u56(o, a) if b < 57 else u57(o, a)) if b < 58 else (u58(o, a) if b < 59 else u59(o, a)))))))
    @table(6, gn(t // 2) - 1, am(t, 1))
    def v1(o: Nat, b: Nat, a: Nat) -> Real:
        return al(o, 0) * v0(o, b, a + 1) + al(o, 1) * v0(o, b + 1, a) + al(o, 2) * v0(o, b, a)
    @table(6, gn(t // 2) - 2, am(t, 2))
    def v2(o: Nat, b: Nat, a: Nat) -> Real:
        return al(o, 0) * v1(o, b, a + 1) + al(o, 1) * v1(o, b + 1, a) + al(o, 2) * v1(o, b, a)
    @table(6, gn(t // 2) - 3, am(t, 3))
    def v3(o: Nat, b: Nat, a: Nat) -> Real:
        return al(o, 0) * v2(o, b, a + 1) + al(o, 1) * v2(o, b + 1, a) + al(o, 2) * v2(o, b, a)
    @table(6, gn(t // 2) - 4, am(t, 4))
    def v4(o: Nat, b: Nat, a: Nat) -> Real:
        return al(o, 0) * v3(o, b, a + 1) + al(o, 1) * v3(o, b + 1, a) + al(o, 2) * v3(o, b, a)
    … (68 more lines like those above)
        return al(o, 0) * v26(o, b, a + 1) + al(o, 1) * v26(o, b + 1, a) + al(o, 2) * v26(o, b, a)
    def vv(k: Nat, o: Nat, b: Nat, a: Nat) -> Real:
        return ((((v0(o, b, a) if k < 1 else (v1(o, b, a) if k < 2 else v2(o, b, a))) if k < 3 else ((v3(o, b, a) if k < 4 else v4(o, b, a)) if k < 5 else (v5(o, b, a) if k < 6 else v6(o, b, a)))) if k < 7 else ((v7(o, b, a) if k < 8 else (v8(o, b, a) if k < 9 else v9(o, b, a))) if k < 10 else ((v10(o, b, a) if k < 11 else v11(o, b, a)) if k < 12 else (v12(o, b, a) if k < 13 else v13(o, b, a))))) if k < 14 else (((v14(o, b, a) if k < 15 else (v15(o, b, a) if k < 16 else v16(o, b, a))) if k < 17 else ((v17(o, b, a) if k < 18 else v18(o, b, a)) if k < 19 else (v19(o, b, a) if k < 20 else v20(o, b, a)))) if k < 21 else ((v21(o, b, a) if k < 22 else (v22(o, b, a) if k < 23 else v23(o, b, a))) if k < 24 else ((v24(o, b, a) if k < 25 else v25(o, b, a)) if k < 26 else (v26(o, b, a) if k < 27 else v27(o, b, a))))))
    @table(6, off(t, 0, nc(t)))
    def an(o: Nat, p: Nat) -> Real:
        return atab(t, o, p)
    def line(k: Nat, o: Nat, b: Nat, a: Nat, p: Nat, n: Nat) -> Real:
        return sum(an(o, p + h) * ((((v0(o, b, a + 2 * h) if k < 1 else (v1(o, b, a + 2 * h) if k < 2 else v2(o, b, a + 2 * h))) if k < 3 else ((v3(o, b, a + 2 * h) if k < 4 else v4(o, b, a + 2 * h)) if k < 5 else (v5(o, b, a + 2 * h) if k < 6 else v6(o, b, a + 2 * h)))) if k < 7 else ((v7(o, b, a + 2 * h) if k < 8 else (v8(o, b, a + 2 * h) if k < 9 else v9(o, b, a + 2 * h))) if k < 10 else ((v10(o, b, a + 2 * h) if k < 11 else v11(o, b, a + 2 * h)) if k < 12 else (v12(o, b, a + 2 * h) if k < 13 else v13(o, b, a + 2 * h))))) if k < 14 else (((v14(o, b, a + 2 * h) if k < 15 else (v15(o, b, a + 2 * h) if k < 16 else v16(o, b, a + 2 * h))) if k < 17 else ((v17(o, b, a + 2 * h) if k < 18 else v18(o, b, a + 2 * h)) if k < 19 else (v19(o, b, a + 2 * h) if k < 20 else v20(o, b, a + 2 * h)))) if k < 21 else ((v21(o, b, a + 2 * h) if k < 22 else (v22(o, b, a + 2 * h) if k < 23 else v23(o, b, a + 2 * h))) if k < 24 else ((v24(o, b, a + 2 * h) if k < 25 else v25(o, b, a + 2 * h)) if k < 26 else (v26(o, b, a + 2 * h) if k < 27 else v27(o, b, a + 2 * h)))))) for h in range(n))
    def one(w: Nat, c: Nat, o: Nat, i: Nat, j: Nat, l: Nat, m: Nat, n: Nat) -> Real:
        return sum(line(cv(t, c), o, j + (l % 2 + 2 * g), i, off(t, 0, c) + (cq(t, c) + cw(t, c)) * g, cq(t, c) + l // 2 + m // 2) for g in range(l // 2 + n // 2 + 1)) if w == 0 else aeps(l, m, n, cq(t, c)) * vv(cv(t, c), o, j + l, i + cq(t, c))
    def top(w: Nat, c: Nat, i: Nat, j: Nat) -> Real:
        return sum(one(w, c, o, sel(pm(o, 0), i, j, cd(t, c) - i - j), sel(pm(o, 1), i, j, cd(t, c) - i - j), cl(t, c, pm(o, 2)), cl(t, c, pm(o, 1)), cl(t, c, pm(o, 0))) for o in range(6)) if i + j <= cd(t, c) and good(t, c, i, j, cd(t, c) - i - j) == 1 else 0
    @table(off(t, 1, nc(t)), 2)
    def tp(p: Nat, w: Nat) -> Real:
        return top(w, cls(t, 1, p), (p - off(t, 1, cls(t, 1, p))) // (cd(t, cls(t, 1, p)) + 1), (p - off(t, 1, cls(t, 1, p))) % (cd(t, cls(t, 1, p)) + 1))
    @table(4, 4, 4)
    def mt(d: Nat, u: Nat, v: Nat) -> Real:
        return choose(d, u) * choose(d - u, v) * ga(t // 2, 0) ** u * ga(t // 2, 1) ** v * ga(t // 2, 2) ** (d - u - v) if u + v <= d else 0
    @table(off(t, 1, nc(t)))
    def pc(p: Nat) -> Nat:
        return cd(t, cls(t, 1, p)) + 1
    @table(off(t, 1, nc(t)))
    def pr(p: Nat) -> Nat:
        return (p - off(t, 1, cls(t, 1, p))) // pc(p) + (p - off(t, 1, cls(t, 1, p))) % pc(p)
    @table(lz(t, 1), 2)
    def w1(p: Nat, w: Nat) -> Real:
        return sum(mt(3, u, v) * tp(p + (pc(p) * u + v), w) for u in range(3 + 1) for v in range(3 - u + 1)) if pr(p) + 3 * 1 < pc(p) else 0
    @table(lz(t, 2), 2)
    def w2(p: Nat, w: Nat) -> Real:
        return sum(mt(3, u, v) * w1(p + (pc(p) * u + v), w) for u in range(3 + 1) for v in range(3 - u + 1)) if pr(p) + 3 * 2 < pc(p) else 0
    @table(lz(t, 3), 2)
    def w3(p: Nat, w: Nat) -> Real:
        return sum(mt(3, u, v) * w2(p + (pc(p) * u + v), w) for u in range(3 + 1) for v in range(3 - u + 1)) if pr(p) + 3 * 3 < pc(p) else 0
    @table(lz(t, 4), 2)
    def w4(p: Nat, w: Nat) -> Real:
        return sum(mt(3, u, v) * w3(p + (pc(p) * u + v), w) for u in range(3 + 1) for v in range(3 - u + 1)) if pr(p) + 3 * 4 < pc(p) else 0
    @table(lz(t, 5), 2)
    def w5(p: Nat, w: Nat) -> Real:
        return sum(mt(3, u, v) * w4(p + (pc(p) * u + v), w) for u in range(3 + 1) for v in range(3 - u + 1)) if pr(p) + 3 * 5 < pc(p) else 0
    … (44 more lines like those above)
        return sum(mt(3, u, v) * w19(p + (pc(p) * u + v), w) for u in range(3 + 1) for v in range(3 - u + 1)) if pr(p) + 3 * 20 < pc(p) else 0
    def wv(k: Nat, p: Nat, w: Nat) -> Real:
        return ((((tp(p, w) if k < 1 else w1(p, w)) if k < 2 else (w2(p, w) if k < 3 else (w3(p, w) if k < 4 else w4(p, w)))) if k < 5 else ((w5(p, w) if k < 6 else w6(p, w)) if k < 7 else (w7(p, w) if k < 8 else (w8(p, w) if k < 9 else w9(p, w))))) if k < 10 else (((w10(p, w) if k < 11 else w11(p, w)) if k < 12 else (w12(p, w) if k < 13 else (w13(p, w) if k < 14 else w14(p, w)))) if k < 15 else ((w15(p, w) if k < 16 else (w16(p, w) if k < 17 else w17(p, w))) if k < 18 else (w18(p, w) if k < 19 else (w19(p, w) if k < 20 else w20(p, w))))))
    def low(w: Nat, c: Nat, i: Nat, j: Nat, d: Nat) -> Real:
        return factorial(gn(t // 2) - cv(t, c) - d) * sum(mt(d % 3, u, v) * wv(d // 3, off(t, 1, c) + ((cd(t, c) + 1) * i + j) + ((cd(t, c) + 1) * u + v), w) for u in range(d % 3 + 1) for v in range(d % 3 - u + 1))
    @table(off(t, 2, nc(t)))
    def ik(p: Nat) -> Nat:
        return ikey(t, p)
    @table(off(t, 2, nc(t)), 2)
    def iv(p: Nat, w: Nat) -> Real:
        return 0 if ik(p) == 0 else low(w, cls(t, 2, p), dg(ik(p) - 1, 0), dg(ik(p) - 1, 1), cd(t, cls(t, 2, p)) - (dg(ik(p) - 1, 0) + dg(ik(p) - 1, 1) + dg(ik(p) - 1, 2)))
    @table(2, off(t, 2, nc(t)))
    def ib(w: Nat, p: Nat) -> Real:
        return iv(p, 0) + iv(p, 1) if w == 0 else iv(p, 0) - iv(p, 1)
    def task(a: Nat, b: Nat, p: Nat, s: Nat, o: Nat, w: Real, claim: Real) -> Nat:
        @table(sz(b))
        def kb(r: Nat) -> Nat:
            return pkey(b, r, 6, o, p)
        @table(sz(b))
        def sb(r: Nat) -> Nat:
            return 1 if co(b, r) < 0 else 0
        def miss(k: Nat) -> Nat:
            return sum((0 if ik(ipos(t, k + kb(r))) == k + kb(r) + 1 else 1) for r in range(sz(b)))
        def row(k: Nat, z: Nat) -> Real:
            return sum(co(b, r) * ib((z + sb(r)) % 2, ipos(t, k + kb(r))) for r in range(sz(b)))
        return sum(miss(pkey(a, r, s, o, 0)) for r in range(sz(a))) + (0 if sum(w * co(a, r) * row(pkey(a, r, s, o, 0), 1 if w * co(a, r) < 0 else 0) for r in range(sz(a))) <= claim else 1)
    def run(k: Nat) -> Nat:
        return task(tk(t, k, 0), tk(t, k, 1), tk(t, k, 2), tk(t, k, 3), tk(t, k, 4), tw(t, k), tc(t, k, 0) + tc(t, k, 1)) if k < nt(t) else 0
    return sum(run(i * 49 + j * 7 + k) for i in range(7) for j in range(7) for k in range(7))
def jobs(n: Nat) -> Nat:
    return 0 if n == 0 else jobs(n - 1) + (0 if nt(n - 1) == 0 else job(n - 1))
assert all(gn(g) <= 60 and all(0 < ga(g, i) for i in range(3)) for g in range(ng()))
assert all(cv(t, c) < 28 and cd(t, c) + (cl(t, c, 0) + cl(t, c, 1) + cl(t, c, 2)) + 4 * (t % 2) + cv(t, c) == gn(t // 2) + 2 and all(qok(cl(t, c, pm(o, 2)), cl(t, c, pm(o, 1)), cl(t, c, pm(o, 0)), cq(t, c)) == 1 for o in range(6)) and all(cls(t, 0, off(t, 0, c) + r) == c for r in range((cq(t, c) + cw(t, c)) * cw(t, c))) and all(cls(t, 1, off(t, 1, c) + r) == c for r in range((cd(t, c) + 1) * (cd(t, c) + 1))) for t in range(2 * ng()) for c in range(nc(t)))
assert all(k < 343 and all(ga(t // 2, i) == pa(tk(t, k, 0), pm(tk(t, k, 4), i)) + pa(tk(t, k, 1), pm(tk(t, k, 2), pm(tk(t, k, 4), i))) for i in range(3)) for t in range(2 * ng()) for k in range(nt(t)))
assert jobs(2 * ng()) == 0

def tid(i: Nat, j: Nat, k: Nat, l: Nat, m: Nat) -> Nat: ...
def dc(i: Nat, j: Nat, s: Nat) -> Real:
    return ((1 if s == i else 0) + (1 if s == j else 0) - (real(1) if i != j and s + i + j == 6 else 0)) / 2
def bok(m: Nat, a: Nat, b: Nat, p: Nat, s: Nat, w: Real) -> Nat:
    t = tid(a, b, p, s, 1 if w < 0 else 0) // 343
    k = tid(a, b, p, s, 1 if w < 0 else 0) % 343
    return 0 if w == 0 or (t < 2 * ng() and t % 2 == m and k < nt(t) and tk(t, k, 0) == a and tk(t, k, 1) == b and tk(t, k, 2) == p and tk(t, k, 3) == s and tw(t, k) == w) else 1
def bnd(a: Nat, b: Nat, p: Nat, s: Nat, w: Real) -> Real:
    n = tid(a, b, p, s, 1 if w < 0 else 0)
    return 0 if w == 0 else tc(n // 343, n % 343, 0) + tc(n // 343, n % 343, 1)
def sok(m: Nat, x: Nat, y: Nat, s: Nat, w: Real) -> Nat:
    return sum(bok(m, x + a, y + b, p, s, w * (1 if a == b else 2) * cp(spn(a), spn(b), p)) for a in range(nk()) for b in range(a + 1) for p in range(6))
def sbd(x: Nat, y: Nat, s: Nat, w: Real) -> Real:
    return sum(bnd(x + a, y + b, p, s, w * (1 if a == b else 2) * cp(spn(a), spn(b), p)) for a in range(nk()) for b in range(a + 1) for p in range(6))
def pinv(p: Nat, j: Nat) -> Nat:
    return 0 if pm(p, 0) == j else 1 if pm(p, 1) == j else 2
def pok(m: Nat, a: Nat, b: Nat, i: Nat, j: Nat, w: Real) -> Nat:
    return sum(bok(m, a, b, p, s, w * cp(0, 0, p) * dc(i, pinv(p, j), s)) for p in range(6) for s in range(6))
def pbd(a: Nat, b: Nat, i: Nat, j: Nat, w: Real) -> Real:
    return sum(bnd(a, b, p, s, w * cp(0, 0, p) * dc(i, pinv(p, j), s)) for p in range(6) for s in range(6))
assert sok(0, nk() + 1, nk() + 1, 6, 1) == 0 and sok(1, nk() + 1, 0, 6, -1) == 0 and sok(1, nk() + 1, 0, 6, 1) == 0 and sok(1, 0, 0, 7, -1) == 0
assert all(pok(1, 2 * nk() + 1 + i, nk(), i, 2, -1) == 0 and all(pok(0, 2 * nk() + 1 + i, 2 * nk() + 1 + j, i, j, 1) == 0 for j in range(3)) for i in range(3))
assert 101 * sbd(nk() + 1, nk() + 1, 6, 1) + sbd(nk() + 1, 0, 6, -1) < 0
assert 101 * sum(pbd(2 * nk() + 1 + i, 2 * nk() + 1 + j, i, j, 1) for i in range(3) for j in range(3)) + sum(pbd(2 * nk() + 1 + i, nk(), i, 2, -1) for i in range(3)) < 0
assert ener() <= -1342.735

assert -1342.73549091128205789 <= ener()
assert ener() <= -1342.73549091093900001
assert sbd(nk() + 1, 0, 6, 1) + (-1342.73549091093900001 - ener()) * sbd(0, 0, 7, -1) < 0
```

The certificate's arrays, by value or by size: nk = 9; smax = 5386; sz = [459, 538, 786, 1320, 452, 170, 574, 311, 190, 71, 2849, 3346, 4566, 5386, 1822, 697, 3237, 1354, 660, 5, 26, 487]; ex: 22 × 5386 × 6; pa: 22 × 3; cf: 10 × 5386 × 2; spn = [0, 0, 1, 0, 0, 0, 0, 1, 0, 0]; ixx: 22 × 5386 × 34; src: 22 × 10772 × 34; eh = -1342.735490911282; el = 5.541296317201211e-14; ng = 57; ga: 57 × 3; gn: 57; nc: 114; nt: 114; off: 114 × 3 × 20000; cid: 114 × 262144; lz: 114 × 21; am: 114 × 28; tk: 114 × 343 × 5; tw: 114 × 343; tc: 114 × 343 × 2; tid: 22 × 22 × 6 × 8 × 2; ck: 114 × 20000; cd: 114 × 20000; cq: 114 × 20000; cv: 114 × 20000; rk: 262144; urk: 262144; qmax = 1500; xmax = 6000.

## Proof

Comments that start with `-->` or `/->` are Lean's own output: what is new in the first goal and its hypotheses before the next tactic, apart from very long entries. In them, … is a subterm that hasn't changed since that goal or hypothesis was last shown.

```lean
-- Left out here: 1218 repetitive declarations (Config, unit, unitOf, …, green₁).
section
noncomputable section
namespace Br
open QM Numerics Finset Real Filter Topology
def PP (t : ℝ) : ℕ → ℝ × ℝ
  | 0 => (1,0)
  | q+1 => (t*(PP t q).1-(1-t^2)*(PP t q).2/(q+1), t*(PP t q).2+(q+1)*(PP t q).1)
def Pl (q : ℕ) (t : ℝ) := (PP t q).1
def Pd (q : ℕ) (t : ℝ) := (PP t q).2
@[simp] lemma Pl0 (t) : Pl 0 t = 1 := rfl
@[simp] lemma Pd0 (t) : Pd 0 t = 0 := rfl
lemma Pls (q t) : Pl (q+1) t = t*Pl q t-(1-t^2)*Pd q t/(q+1) := rfl
lemma Pds (q t) : Pd (q+1) t = t*Pd q t+(q+1)*Pl q t := rfl
lemma P3 (q : ℕ) (t) : (q+1)*Pl (q+1) t = (2*q+1)*t*Pl q t-q*Pl (q-1) t := by
  rcases q with _|q
  --> ⊢ (↑0 + 1) * Pl (0 + 1) t = (2 * ↑0 + 1) * t * Pl 0 t - ↑0 * Pl (0 - 1) t
  · simp [Pls]
  --> ⊢ (↑(q + 1) + 1) * Pl (q + 1 + 1) t = (2 * ↑(q + 1) + 1) * t * Pl (q + 1) t - ↑(q + 1) * Pl (q + 1 - 1) t
  · simp only [Pls,Pds,Nat.add_sub_cancel]; push_cast; field_simp; /-> ⊢ (↑q + 1 + 1) * t * ((↑q + 1) * t * Pl q t - (1 - t ^ 2) * Pd q t) - (↑q + 1) * (1 - t ^ 2) * (t * Pd q t + (↑q + 1) * Pl q t) = t * ((↑q + 1) * t * Pl q t - (1 - t ^ 2) * Pd q t) * ((↑q + 1) * 2 + 1) - (↑q + 1) ^ 2 * Pl q t -/ ring
lemma P4 (q : ℕ) (t) : t*Pd q t = q*Pl q t+Pd (q-1) t := by
  rcases q with _|q
  --> ⊢ t * Pd 0 t = ↑0 * Pl 0 t + Pd (0 - 1) t
  · simp
  --> ⊢ t * Pd (q + 1) t = ↑(q + 1) * Pl (q + 1) t + Pd (q + 1 - 1) t
  · simp only [Pls,Pds,Nat.add_sub_cancel]; push_cast; field_simp; /-> ⊢ t * (t * Pd q t + (↑q + 1) * Pl q t) = t * (↑q + 1) * Pl q t - Pd q t * (1 - t ^ 2) + Pd q t -/ ring
lemma P5 (q : ℕ) (t) : (1-t^2)*Pd q t = (q+1)*(t*Pl q t-Pl (q+1) t) := by
  rw [Pls]; field_simp; /-> ⊢ (1 - t ^ 2) * Pd q t = t * (↑q + 1) * Pl q t - (t * (↑q + 1) * Pl q t - (1 - t ^ 2) * Pd q t) -/ ring
lemma Pcd (q) : ContDiff ℝ (⊤:ℕ∞) (fun t => Pl q t) ∧ ContDiff ℝ (⊤:ℕ∞) (fun t => Pd q t) := by
  induction q with
  --> ⊢ (ContDiff ℝ ↑⊤ fun t => Pl 0 t) ∧ ContDiff ℝ ↑⊤ fun t => Pd 0 t
  | zero => simp [contDiff_const]
  --> ih : (ContDiff ℝ ↑⊤ fun t => Pl q t) ∧ ContDiff ℝ ↑⊤ fun t => Pd q t
  --> ⊢ (ContDiff ℝ ↑⊤ fun t => Pl (q + 1) t) ∧ ContDiff ℝ ↑⊤ fun t => Pd (q + 1) t
  | succ q ih => exact ⟨(contDiff_id.mul ih.1).sub (((contDiff_const.sub (contDiff_id.pow 2)).mul ih.2).div_const _), (contDiff_id.mul ih.2).add (contDiff_const.mul ih.1)⟩
@[fun_prop] lemma Plc (q) : Continuous (Pl q) := (Pcd q).1.continuous
@[fun_prop] lemma Pdc (q) : Continuous (Pd q) := (Pcd q).2.continuous
lemma Pder (q t) : HasDerivAt (Pl q) (Pd q t) t := by
  induction q using Nat.strong_induction_on with | _ q ih =>
  --> ih : ∀ m < q, HasDerivAt (Pl m) (Pd m t) t
  rcases q with _|q
  --> ih : ∀ m < 0, HasDerivAt (Pl m) (Pd m t) t  ⊢ HasDerivAt (Pl 0) (Pd 0 t) t
  · exact hasDerivAt_const t (1:ℝ)
  --> ih : ∀ m < q + 1, HasDerivAt (Pl m) (Pd m t) t  ⊢ HasDerivAt (Pl (q + 1)) (Pd (q + 1) t) t
  have e : Pl (q+1) = fun t => ((2*q+1)*t*Pl q t-q*Pl (q-1) t)/(q+1) := by
    ext t; rw [← P3]; /-> ih : ∀ m < q + 1, HasDerivAt (Pl m) (Pd m t✝) t✝  ⊢ Pl (q + 1) t = (↑q + 1) * Pl (q + 1) t / (↑q + 1) -/ field_simp
  rw [e]
  --> ⊢ HasDerivAt (fun t => ((2 * ↑q + 1) * t * Pl q t - ↑q * Pl (q - 1) t) / (↑q + 1)) (Pd (q + 1) t) t
  refine (((((hasDerivAt_id' t).const_mul _).mul (ih q (by omega))).sub ((ih (q-1) (by omega)).const_mul _)).div_const _).congr_deriv ?_
  --> ⊢ ((2 * ↑q + 1) * 1 * Pl q t + (2 * ↑q + 1) * t * Pd q t - ↑q * Pd (q - 1) t) / (↑q + 1) = Pd (q + 1) t
  rw [Pds, div_eq_iff (by positivity)]; /-> ⊢ … - ↑q * Pd (q - 1) t = (t * Pd q t + (↑q + 1) * Pl q t) * (↑q + 1) -/ linear_combination q*P4 q t
lemma Ple (q) {t} (h : |t| ≤ 1) : |Pl q t| ≤ 1 := by
  have h1 : 0 ≤ 1-t^2 := by nlinarith [abs_le.1 h]
  have : Pl q t^2+(1-t^2)*(Pd q t^2/(q+1)^2) ≤ 1 := by
    induction q with
    --> ⊢ Pl 0 t ^ 2 + (1 - t ^ 2) * (Pd 0 t ^ 2 / (↑0 + 1) ^ 2) ≤ 1
    | zero => simp
    | succ q ih =>
      --> ih : Pl q t ^ 2 + (1 - t ^ 2) * (Pd q t ^ 2 / (↑q + 1) ^ 2) ≤ 1
      --> ⊢ Pl (q + 1) t ^ 2 + (1 - t ^ 2) * (Pd (q + 1) t ^ 2 / (↑(q + 1) + 1) ^ 2) ≤ 1
      calc _ ≤ Pl (q+1) t^2+(1-t^2)*(Pd (q+1) t^2/(q+1)^2) := by gcongr; /-> ⊢ q ≤ q + 1 -/ omega
        _ = _ := by rw [Pls,Pds]; field_simp; /-> ⊢ (t * Pl q t * (↑q + 1) - (1 - t ^ 2) * Pd q t) ^ 2 + (1 - t ^ 2) * (t * Pd q t + Pl q t * (↑q + 1)) ^ 2 = Pl q t ^ 2 * (↑q + 1) ^ 2 + (1 - t ^ 2) * Pd q t ^ 2 -/ ring
        _ ≤ 1 := ih
  rw [← sq_le_one_iff_abs_le_one]; /-> ⊢ Pl q t ^ 2 ≤ 1 -/ exact le_trans (le_add_of_nonneg_right (by positivity)) this
def SI (f : Space → ℝ) := ∫ ω, f ω ∂solidAngle
lemma SIadd {f g : Space → ℝ} (hf : Continuous f) (hg : Continuous g) : SI (fun x => f x+g x) = SI f+SI g :=
  integral_add (integrable_solidAngle hf) (integrable_solidAngle hg)
lemma SImul (c) (f : Space → ℝ) : SI (fun x => c*f x) = c*SI f := integral_const_mul _ _
lemma SIc (c : ℝ) : SI (fun _ => c) = 4*π*c := by
  rw [SI, integral_solidAngle continuous_const]; simp; ring
def MM (a b : Space) (q r) := SI fun ω => Pl q (inner ℝ a ω)*Pl r (inner ℝ b ω)
def MD (a b : Space) (q r) := SI fun ω => Pl q (inner ℝ a ω)*Pd r (inner ℝ b ω)
lemma MD0 (a b q) : MD a b q 0 = 0 := by simp [MD,SI]
lemma MDs (a b q r) : MD a b q (r+1) = MD a b q (r-1)+(2*r+1)*MM a b q r := by
  unfold MD MM; rw [← SImul, ← SIadd (by fun_prop) (by fun_prop)]; congr 1; ext; rw [Pds,P4]; /-> ⊢ Pl q (inner ℝ a x✝) * (↑r * Pl r (inner ℝ b x✝) + Pd (r - 1) (inner ℝ b x✝) + (↑r + 1) * Pl r (inner ℝ b x✝)) = Pl q (inner ℝ a x✝) * Pd (r - 1) (inner ℝ b x✝) + (2 * ↑r + 1) * (Pl q (inner ℝ a x✝) * Pl r (inner ℝ b x✝)) -/ ring
lemma MMr {a : Space} (ha : ‖a‖ = 1) (b) (q r : ℕ) : (q+1)*(q+2+r)*MM a b (q+1) r+(q+1)*MD a b (q+1) (r-1) = (2*q+1)*inner ℝ a b*MD a b q r+q*(q-1-r)*MM a b (q-1) r+(-q)*MD a b (q-1) (r-1) := by
  have h := solidAngle_by_parts (f := fun ω => Pl q (inner ℝ a ω)*Pl r (inner ℝ b ω)) (((Pcd q).1.comp (innerSL ℝ a).contDiff).mul ((Pcd r).1.comp (innerSL ℝ b).contDiff)) a
  --> h : ∫ (ω : Space), pd a (fun ω => Pl q (inner ℝ a ω) * Pl r (inner ℝ b ω)) ω - inner ℝ a ω * (pd ω (fun ω => Pl q (inner ℝ a ω) * Pl r (inner ℝ b ω)) ω + 2 * (Pl q (inner ℝ a ω) * Pl r (inner ℝ b ω))) ∂solidAngle = 0
  have d (v ω : Space) : pd v (fun ω => Pl q (inner ℝ a ω)*Pl r (inner ℝ b ω)) ω = Pl q (inner ℝ a ω)*(Pd r (inner ℝ b ω)*inner ℝ b v)+Pl r (inner ℝ b ω)*(Pd q (inner ℝ a ω)*inner ℝ a v) :=
    congrArg (· v) (((Pder q _).comp_hasFDerivAt ω (innerSL ℝ a).hasFDerivAt).mul ((Pder r _).comp_hasFDerivAt ω (innerSL ℝ b).hasFDerivAt)).fderiv
  simp only [d] at h
  --> h : ∫ (ω : Space), Pl q (inner ℝ a ω) * (Pd r (inner ℝ b ω) * inner ℝ b a) + Pl r (inner ℝ b ω) * (Pd q (inner ℝ a ω) * inner ℝ a a) - inner ℝ a ω * (Pl q (inner ℝ a ω) * (Pd r (inner ℝ b ω) * inner ℝ b ω) + Pl r (inner ℝ b ω) * (Pd q (inner ℝ a ω) * inner ℝ a ω) + …) ∂solidAngle = 0
  change SI _ = 0 at h
  --> h : (SI fun ω => …) = 0
  have k {x y z : ℝ} (h : z = 0) (e : x+(2*q+1)*z = y) : x = y := by simpa [h] using e
  apply k h
  --> ⊢ (… + (2 * ↑q + 1) * SI fun ω => Pl q (inner ℝ a ω) * (Pd r (inner ℝ b ω) * inner ℝ b a) + Pl r (inner ℝ b ω) * (Pd q (inner ℝ a ω) * inner ℝ a a) - inner ℝ a ω * (Pl q (inner ℝ a ω) * (Pd r (inner ℝ b ω) * inner ℝ b ω) + Pl r (inner ℝ b ω) * (Pd q (inner ℝ a ω) * inner ℝ a ω) + 2 * (Pl q (inner ℝ a ω) * Pl r (inner ℝ b ω)))) = …
  simp (disch := fun_prop) only [MM,MD,← SImul,← SIadd]
  congr 1; ext ω
  --> ω : Space
  --> ⊢ (↑q + 1) * (↑q + 2 + ↑r) * (Pl (q + 1) (inner ℝ a ω) * Pl r (inner ℝ b ω)) + (↑q + 1) * (Pl (q + 1) (inner ℝ a ω) * Pd (r - 1) (inner ℝ b ω)) + (2 * ↑q + 1) * (… - …) = (2 * ↑q + 1) * inner ℝ a b * (Pl q (inner ℝ a ω) * Pd r (inner ℝ b ω)) + ↑q * (↑q - 1 - ↑r) * (Pl (q - 1) (inner ℝ a ω) * Pl r (inner ℝ b ω)) + -↑q * (Pl (q - 1) (inner ℝ a ω) * Pd (r - 1) (inner ℝ b ω))
  rw [real_inner_self_eq_norm_sq,ha,real_inner_comm a b]
  --> ⊢ … + (2 * ↑q + 1) * (Pl q (inner ℝ a ω) * (Pd r (inner ℝ b ω) * inner ℝ a b) + Pl r (inner ℝ b ω) * (Pd q (inner ℝ a ω) * 1 ^ 2) - …) = …
  generalize inner ℝ a ω = s; generalize inner ℝ b ω = t
  --> s t : ℝ
  --> ⊢ (↑q + 1) * (↑q + 2 + ↑r) * (Pl (q + 1) s * Pl r t) + (↑q + 1) * (Pl (q + 1) s * Pd (r - 1) t) + (2 * ↑q + 1) * (Pl q s * (Pd r t * inner ℝ a b) + Pl r t * (Pd q s * 1 ^ 2) - s * (Pl q s * (Pd r t * t) + Pl r t * (Pd q s * s) + 2 * (Pl q s * Pl r t))) = (2 * ↑q + 1) * inner ℝ a b * (Pl q s * Pd r t) + ↑q * (↑q - 1 - ↑r) * (Pl (q - 1) s * Pl r t) + -↑q * (Pl (q - 1) s * Pd (r - 1) t)
  linear_combination (2*q+1)*Pl r t*P5 q s-(2*q+1)*s*Pl q s*P4 r t+((r+1-q)*Pl r t+Pd (r-1) t)*P3 q s
lemma MDz {a b q} (r) (h : ∀ s < r, MM a b q s = 0) : MD a b q r = 0 := by
  induction r using Nat.strong_induction_on with | _ r ih =>
  --> ih : ∀ m < r, (∀ s < m, MM a b q s = 0) → MD a b q m = 0
  rcases r with _|r
  --> ih : ∀ m < 0, (∀ s < m, MM a b q s = 0) → MD a b q m = 0;  h : ∀ s < 0, MM a b q s = 0
  --> ⊢ MD a b q 0 = 0
  · exact MD0 ..
  --> ih : ∀ m < r + 1, (∀ s < m, MM a b q s = 0) → MD a b q m = 0;  h : ∀ s < r + 1, MM a b q s = 0
  --> ⊢ MD a b q (r + 1) = 0
  rw [MDs,h r (by omega),ih _ (by omega) fun s _ => h s (by omega)]; /-> ⊢ 0 + (2 * ↑r + 1) * 0 = 0 -/ simp
lemma MMc (a b q r) : MM a b q r = MM b a r q := by simp only [MM,mul_comm]
lemma MMz (q) : ∀ r < q, ∀ {a b : Space}, ‖a‖ = 1 → ‖b‖ = 1 → MM a b q r = 0 := by
  induction q using Nat.strong_induction_on with | _ q ih =>
  --> ih : ∀ m < q, ∀ r < m, ∀ {a b : Space}, ‖a‖ = 1 → ‖b‖ = 1 → MM a b m r = 0
  intro r
  --> r : ℕ  ⊢ r < q → ∀ {a b : Space}, ‖a‖ = 1 → ‖b‖ = 1 → MM a b q r = 0
  induction r using Nat.strong_induction_on with | _ r jh =>
  --> jh : ∀ m < r, m < q → ∀ {a b : Space}, ‖a‖ = 1 → ‖b‖ = 1 → MM a b q m = 0
  intro hr a b ha hb
  --> hr : r < q;  a b : Space;  ha : ‖a‖ = 1;  hb : ‖b‖ = 1
  rcases q with _|q
  --> ih : ∀ m < 0, ∀ r < m, ∀ {a b : Space}, ‖a‖ = 1 → ‖b‖ = 1 → MM a b m r = 0
  --> jh : ∀ m < r, m < 0 → ∀ {a b : Space}, ‖a‖ = 1 → ‖b‖ = 1 → MM a b 0 m = 0;  hr : r < 0
  --> ⊢ MM a b 0 r = 0
  · omega
  --> ih : ∀ m < q + 1, ∀ r < m, ∀ {a b : Space}, ‖a‖ = 1 → ‖b‖ = 1 → MM a b m r = 0
  --> jh : ∀ m < r, m < q + 1 → ∀ {a b : Space}, ‖a‖ = 1 → ‖b‖ = 1 → MM a b (q + 1) m = 0;  hr : r < q + 1
  --> ⊢ MM a b (q + 1) r = 0
  have h := MMr ha b q r
  --> h : (↑q + 1) * (↑q + 2 + ↑r) * MM a b (q + 1) r + (↑q + 1) * MD a b (q + 1) (r - 1) = (2 * ↑q + 1) * inner ℝ a b * MD a b q r + ↑q * (↑q - 1 - ↑r) * MM a b (q - 1) r + -↑q * MD a b (q - 1) (r - 1)
  rw [MDz (q:=q+1) _ fun s _ => jh s (by omega) (by omega) ha hb, MDz (q:=q) _ fun s _ => ih _ (by omega) s (by omega) ha hb, MDz (q:=q-1) _ fun s _ => ih _ (by omega) s (by omega) ha hb] at h
  --> h : … + (↑q + 1) * 0 = (2 * ↑q + 1) * inner ℝ a b * 0 + … + -↑q * 0
  have : q*(q-1-r)*MM a b (q-1) r = 0 := by
    obtain h|h|h|h : q=0 ∨ q=r+1 ∨ r<q-1 ∨ q-1<r := by omega
    · simp [h]
    · simp [h]
    · simp [ih _ (by omega) r h ha hb]
    · rw [MMc,ih _ (by omega) _ h hb ha]; /-> ⊢ ↑q * (↑q - 1 - ↑r) * 0 = 0 -/ simp
  simp only [this,mul_zero,add_zero] at h
  --> h : (↑q + 1) * (↑q + 2 + ↑r) * MM a b (q + 1) r = 0
  exact (mul_eq_zero.1 h).resolve_left (by positivity)
lemma MMd {a b : Space} (ha : ‖a‖ = 1) (hb : ‖b‖ = 1) (q : ℕ) : (2*q+1)*MM a b q q = 4*π*Pl q (inner ℝ a b) := by
  have z (q r) (h : r ≤ q) : MD a b q r = 0 := MDz _ fun s _ => MMz _ _ (by omega) ha hb
  induction q using Nat.strong_induction_on with | _ q ih =>
  --> ih : ∀ m < q, (2 * ↑m + 1) * MM a b m m = 4 * π * Pl m (inner ℝ a b)
  rcases q with _|q
  --> ih : ∀ m < 0, (2 * ↑m + 1) * MM a b m m = 4 * π * Pl m (inner ℝ a b)
  --> ⊢ (2 * ↑0 + 1) * MM a b 0 0 = 4 * π * Pl 0 (inner ℝ a b)
  · simp [MM,SIc]
  --> ih : ∀ m < q + 1, (2 * ↑m + 1) * MM a b m m = 4 * π * Pl m (inner ℝ a b)
  --> ⊢ (2 * ↑(q + 1) + 1) * MM a b (q + 1) (q + 1) = 4 * π * Pl (q + 1) (inner ℝ a b)
  have h := MMr ha b q (q+1)
  --> h : (↑q + 1) * (↑q + 2 + ↑(q + 1)) * MM a b (q + 1) (q + 1) + (↑q + 1) * MD a b (q + 1) (q + 1 - 1) = (2 * ↑q + 1) * inner ℝ a b * MD a b q (q + 1) + ↑q * (↑q - 1 - ↑(q + 1)) * MM a b (q - 1) (q + 1) + -↑q * MD a b (q - 1) (q + 1 - 1)
  rw [Nat.add_sub_cancel, z (q+1) q (by omega), MDs, z q (q-1) (by omega), MMc a b (q-1), MMz _ (q-1) (by omega) hb ha, ih q (by omega)] at h
  --> h : … + (↑q + 1) * 0 = (2 * ↑q + 1) * inner ℝ a b * (0 + 4 * π * Pl q (inner ℝ a b)) + ↑q * (↑q - 1 - ↑(q + 1)) * 0 + -↑q * MD a b (q - 1) q
  have : q*MD a b (q-1) q = q*(4*π*Pl (q-1) (inner ℝ a b)) := by
    rcases q with _|q
    --> ih : ∀ m < 0 + 1, (2 * ↑m + 1) * MM a b m m = 4 * π * Pl m (inner ℝ a b)
    --> h : (↑0 + 1) * (↑0 + 2 + ↑(0 + 1)) * MM a b (0 + 1) (0 + 1) + (↑0 + 1) * 0 = (2 * ↑0 + 1) * inner ℝ a b * (0 + 4 * π * Pl 0 (inner ℝ a b)) + ↑0 * (↑0 - 1 - ↑(0 + 1)) * 0 + -↑0 * MD a b (0 - 1) 0
    --> ⊢ ↑0 * MD a b (0 - 1) 0 = ↑0 * (4 * π * Pl (0 - 1) (inner ℝ a b))
    · simp
    --> ih : ∀ m < q + 1 + 1, (2 * ↑m + 1) * MM a b m m = 4 * π * Pl m (inner ℝ a b)
    --> h : (↑(q + 1) + 1) * (↑(q + 1) + 2 + ↑(q + 1 + 1)) * MM a b (q + 1 + 1) (q + 1 + 1) + (↑(q + 1) + 1) * 0 = (2 * ↑(q + 1) + 1) * inner ℝ a b * (0 + 4 * π * Pl (q + 1) (inner ℝ a b)) + ↑(q + 1) * (↑(q + 1) - 1 - ↑(q + 1 + 1)) * 0 + -↑(q + 1) * MD a b (q + 1 - 1) (q + 1)
    --> ⊢ ↑(q + 1) * MD a b (q + 1 - 1) (q + 1) = ↑(q + 1) * (4 * π * Pl (q + 1 - 1) (inner ℝ a b))
    rw [Nat.add_sub_cancel,MDs,z _ _ (by omega),ih q (by omega),zero_add]
  apply mul_left_cancel₀ (show (q+1:ℝ) ≠ 0 by positivity)
  --> ⊢ (↑q + 1) * ((2 * ↑(q + 1) + 1) * MM a b (q + 1) (q + 1)) = (↑q + 1) * (4 * π * Pl (q + 1) (inner ℝ a b))
  push_cast at h ⊢; /-> h : (↑q + 1) * (↑q + 2 + (↑q + 1)) * MM a b (q + 1) (q + 1) + (↑q + 1) * 0 = … + ↑q * (↑q - 1 - (↑q + 1)) * 0 + -↑q * MD a b (q - 1) q  ⊢ (↑q + 1) * ((2 * (↑q + 1) + 1) * MM a b (q + 1) (q + 1)) = (↑q + 1) * (4 * π * Pl (q + 1) (inner ℝ a b)) -/ linear_combination h-this-4*π*P3 q (inner ℝ a b)
def Ex (g : ℕ → ℝ) (K : ℝ → ℝ) := Summable g ∧ ∀ t, |t| ≤ 1 → HasSum (fun q => g q*Pl q t) (K t)
lemma inle {a b : Space} (ha : ‖a‖ = 1) (hb : ‖b‖ = 1) : |inner ℝ a b| ≤ 1 := by
  simpa [ha,hb] using abs_real_inner_le_norm a b
lemma Ex.swap {g K} (h : Ex g K) {a : Space} (ha : ‖a‖ = 1) {F : Space → ℝ} (hF : Integrable F solidAngle) :
    HasSum (fun q => g q*SI fun ω => Pl q (inner ℝ a ω)*F ω) (SI fun ω => K (inner ℝ a ω)*F ω) := by
  simp only [← SImul]
  --> ⊢ HasSum (fun q => SI fun x => g q * (Pl q (inner ℝ a x) * F x)) (SI fun ω => K (inner ℝ a ω) * F ω)
  refine hasSum_integral_of_dominated_convergence (fun q ω => |g q| * |F ω|) (fun q => ((Continuous.aestronglyMeasurable (by fun_prop)).mul hF.1).const_mul _) (fun q => Sphere.ae_norm.mono fun ω w => ?_) (.of_forall fun _ => h.1.abs.mul_right _) ?_ (Sphere.ae_norm.mono fun ω w => ?_)
  --> q : ℕ;  ω : Space;  w : ‖ω‖ = 1  ⊢ ‖g q * (Pl q (inner ℝ a ω) * F ω)‖ ≤ |g q| * |F ω|
  · simp only [norm_eq_abs,abs_mul]; grw [Ple q (inle ha w)]; /-> ⊢ |g q| * (1 * |F ω|) ≤ |g q| * |F ω| -/ simp
  --> ⊢ Integrable (fun a => ∑' (n : ℕ), |g n| * |F a|) solidAngle
  · simp only [tsum_mul_right]; /-> ⊢ Integrable (fun a => (∑' (x : ℕ), |g x|) * |F a|) solidAngle -/ exact hF.abs.const_mul _
  --> ω : Space;  w : ‖ω‖ = 1  ⊢ HasSum (fun n => g n * (Pl n (inner ℝ a ω) * F ω)) (K (inner ℝ a ω) * F ω)
  · simpa only [mul_assoc] using (h.2 _ (inle ha w)).mul_right (F ω)
lemma Ex.le {g K} (h : Ex g K) {t} (ht : |t| ≤ 1) : ‖K t‖ ≤ ∑' q, |g q| :=
  (h.2 t ht).norm_le_of_bounded h.1.abs.hasSum fun q => by
    --> ⊢ ‖g q * Pl q t‖ ≤ |g q|
    simp only [norm_eq_abs,abs_mul]; grw [Ple q ht]; /-> ⊢ |g q| * 1 ≤ |g q| -/ simp
lemma Ex.int {g K} (h : Ex g K) (m : Measurable K) {a : Space} (ha : ‖a‖ = 1) : Integrable (fun ω => K (inner ℝ a ω)) solidAngle :=
  .of_bound (Measurable.aestronglyMeasurable (by fun_prop)) _ (Sphere.ae_norm.mono fun _ w => h.le (inle ha w))
lemma Ex.conv {g K g' K'} (h : Ex g K) (h' : Ex g' K') (m : Measurable K') {a b : Space} (ha : ‖a‖ = 1) (hb : ‖b‖ = 1) :
    HasSum (fun q => (4*π*g q*g' q/(2*q+1))*Pl q (inner ℝ a b)) (SI fun ω => K (inner ℝ a ω)*K' (inner ℝ b ω)) := by
  refine (h.swap ha (h'.int m hb)).congr_fun fun q => ?_
  --> q : ℕ  ⊢ … = g q * SI fun ω => Pl q (inner ℝ a ω) * K' (inner ℝ b ω)
  have := (h'.swap hb (F := fun ω => Pl q (inner ℝ a ω)) (integrable_solidAngle (by fun_prop))).unique (hasSum_single q fun r hr => by
    --> r : ℕ;  hr : r ≠ q  ⊢ (g' r * SI fun ω => Pl r (inner ℝ b ω) * Pl q (inner ℝ a ω)) = 0
    change _*MM b a r q = 0
    --> ⊢ g' r * MM b a r q = 0
    rcases hr.lt_or_gt with k|k
    --> k : r < q
    · rw [MMc,MMz _ _ k ha hb,mul_zero]
    --> k : q < r
    · rw [MMz _ _ k hb ha,mul_zero])
  --> this : (SI fun ω => K' (inner ℝ b ω) * Pl q (inner ℝ a ω)) = g' q * SI fun ω => Pl q (inner ℝ b ω) * Pl q (inner ℝ a ω)
  simp only [mul_comm _ (K' _)]
  --> ⊢ … = g q * SI fun ω => K' (inner ℝ b ω) * Pl q (inner ℝ a ω)
  rw [this]; change _ = _*(_*MM b a q q); rw [MMc]; field_simp
  --> ⊢ 4 * π * g q * g' q * Pl q (inner ℝ a b) = g q * g' q * (2 * ↑q + 1) * MM a b q q
  linear_combination -g q*g' q*MMd ha hb q
lemma sumB {g f : ℕ → ℝ} (h : Summable g) (C) (b : ∀ q, |f q| ≤ C) : Summable fun q => g q*f q :=
  .of_norm_bounded (h.abs.mul_right C) fun q => by rw [norm_eq_abs,abs_mul]; gcongr; /-> ⊢ |f q| ≤ C -/ exact b q
lemma Pl1 (q) : Pl q 1 = 1 := by induction q <;> simp [Pls, *]
lemma triple {g1 g2 g3 K1 K2 K3} (h1 : Ex g1 K1) (h2 : Ex g2 K2) (h3 : Ex g3 K3) (m1 : Measurable K1) (m3 : Measurable K3) :
    HasSum (fun q => (4*π)^3*(g1 q*g2 q*g3 q/(2*q+1)^2)) (SI fun a => SI fun b => SI fun c => K1 (inner ℝ a b)*(K2 (inner ℝ a c)*K3 (inner ℝ b c))) := by
  have s : Summable fun q => 4*π*g2 q*g3 q/(2*q+1) :=
    sumB (sumB (h2.1.mul_left _) _ fun q => h3.1.abs.le_tsum q fun _ _ => abs_nonneg _) 1 fun q => by
      --> q : ℕ  ⊢ |(2 * ↑q + 1)⁻¹| ≤ 1
      rw [abs_of_pos (by positivity)]; /-> ⊢ (2 * ↑q + 1)⁻¹ ≤ 1 -/ exact inv_le_one_of_one_le₀ (by simp)
  have E : Ex _ _ := ⟨s, fun t ht => (sumB s 1 fun q => Ple q ht).hasSum⟩
  --> E : Ex (fun q => 4 * π * g2 q * g3 q / (2 * ↑q + 1)) fun t => ∑' (b : ℕ), 4 * π * g2 b * g3 b / (2 * ↑b + 1) * Pl b t
  have k (a : Space) (ha : ‖a‖ = 1) : HasSum (fun q => (4*π)^2*(g1 q*g2 q*g3 q/(2*q+1)^2)) (SI fun b => SI fun c => K1 (inner ℝ a b)*(K2 (inner ℝ a c)*K3 (inner ℝ b c))) := by
    convert E.conv h1 m1 ha ha using 1
    --> ⊢ … = fun q => 4 * π * (4 * π * g2 q * g3 q / (2 * ↑q + 1)) * g1 q / (2 * ↑q + 1) * Pl q (inner ℝ a a)
    · ext q; rw [real_inner_self_eq_norm_sq,ha,one_pow,Pl1]; /-> q : ℕ  ⊢ (4 * π) ^ 2 * (g1 q * g2 q * g3 q / (2 * ↑q + 1) ^ 2) = 4 * π * (4 * π * g2 q * g3 q / (2 * ↑q + 1)) * g1 q / (2 * ↑q + 1) * 1 -/ field_simp
    --> ⊢ … = SI fun ω => (∑' (b : ℕ), 4 * π * g2 b * g3 b / (2 * ↑b + 1) * Pl b (inner ℝ a ω)) * K1 (inner ℝ a ω)
    · refine solidAngle_congr fun b hb => ?_
      --> b : Space;  hb : ‖b‖ = 1
      --> ⊢ (SI …) = (∑' (b_1 : ℕ), 4 * π * g2 b_1 * g3 b_1 / (2 * ↑b_1 + 1) * Pl b_1 (inner ℝ a b)) * K1 (inner ℝ a b)
      rw [SImul,(h2.conv h3 m3 ha hb).tsum_eq,mul_comm]
  rw [SI, solidAngle_congr fun a ha => (k a ha).tsum_eq.symm, ← SI, SIc]
  --> ⊢ HasSum … (4 * π * ∑' (b : ℕ), (4 * π) ^ 2 * (g1 b * g2 b * g3 b / (2 * ↑b + 1) ^ 2))
  exact ((k _ (Sphere.norm_direction 0 0)).summable.hasSum.mul_left (4*π)).congr_fun fun q => by ring
lemma Dge {x t : ℝ} (h0 : 0 ≤ x) (ht : |t| ≤ 1) : (1-x)^2 ≤ 1-2*x*t+x^2 := by nlinarith [abs_le.1 ht]
lemma genf {x : ℝ} (h0 : 0 ≤ x) (h1 : x < 1) : Ex (fun q => x^q) fun t => (√(1-2*x*t+x^2))⁻¹ := by
  have s := summable_geometric_of_lt_one h0 h1
  --> s : Summable fun n => x ^ n
  refine ⟨s, fun t ht => ?_⟩
  --> t : ℝ;  ht : |t| ≤ 1
  --> ⊢ HasSum (fun q => (fun q => x ^ q) q * Pl q t) ((fun t => (√(1 - 2 * x * t + x ^ 2))⁻¹) t)
  have x1 : 0 < 1-x := by linarith
  have lo (y) (hy : y ∈ Set.Icc 0 x) : 1-x ≤ √(1-2*y*t+y^2) := le_trans (by linarith [hy.2]) (le_sqrt_of_sq_le (Dge hy.1 ht))
  have d (n : ℕ) (y) (hy : y ∈ Set.Icc 0 x) : HasDerivAt (fun y => ∑ q ∈ range (n+1), √(1-2*y*t+y^2)*(y^q*Pl q t)) ((n+1)*y^n*(y*Pl n t-Pl (n+1) t)/√(1-2*y*t+y^2)) y := by
    have p := x1.trans_le (lo y hy)
    --> p : 0 < √(1 - 2 * y * t + y ^ 2)
    have e := sq_sqrt (sqrt_pos.1 p).le
    --> e : √(1 - 2 * y * t + y ^ 2) ^ 2 = 1 - 2 * y * t + y ^ 2
    have D : HasDerivAt (fun y => √(1-2*y*t+y^2)) ((y-t)/√(1-2*y*t+y^2)) y :=
      ((((((hasDerivAt_id' y).const_mul 2).mul_const t).const_sub 1).fun_add (hasDerivAt_pow 2 y)).sqrt (sqrt_pos.1 p).ne').congr_deriv (by norm_num; /-> ⊢ (-(2 * t) + 2 * y) / (2 * √(1 - 2 * y * t + y ^ 2)) = (y - t) / √(1 - 2 * y * t + y ^ 2) -/ ring)
    induction n with
    --> ⊢ HasDerivAt (fun y => ∑ q ∈ range (0 + 1), …) ((↑0 + 1) * y ^ 0 * (y * Pl 0 t - Pl (0 + 1) t) / √(1 - 2 * y * t + y ^ 2)) y
    | zero => simpa [Pls] using D
    | succ n ih =>
      --> ih : HasDerivAt (fun y => ∑ q ∈ range (n + 1), √(1 - 2 * y * t + y ^ 2) * (y ^ q * Pl q t)) ((↑n + 1) * y ^ n * (y * Pl n t - Pl (n + 1) t) / √(1 - 2 * y * t + y ^ 2)) y
      --> ⊢ HasDerivAt (fun y => ∑ q ∈ range (n + 1 + 1), …) ((↑(n + 1) + 1) * y ^ (n + 1) * (y * Pl (n + 1) t - Pl (n + 1 + 1) t) / √(1 - 2 * y * t + y ^ 2)) y
      simp only [sum_range_succ _ (n+1)]
      --> ⊢ HasDerivAt (fun y => ∑ q ∈ range (n + 1), … + √(1 - 2 * y * t + y ^ 2) * (y ^ (n + 1) * Pl (n + 1) t)) … y
      refine (ih.add (D.mul ((hasDerivAt_pow _ y).mul_const _))).congr_deriv ?_
      --> ⊢ (↑n + 1) * y ^ n * (y * Pl n t - Pl (n + 1) t) / √(1 - 2 * y * t + y ^ 2) + ((y - t) / √(1 - 2 * y * t + y ^ 2) * (y ^ (n + 1) * Pl (n + 1) t) + √(1 - 2 * y * t + y ^ 2) * (↑(n + 1) * y ^ (n + 1 - 1) * Pl (n + 1) t)) = … / √(1 - 2 * y * t + y ^ 2)
      have := P3 (n+1) t
      --> this : (↑(n + 1) + 1) * Pl (n + 1 + 1) t = (2 * ↑(n + 1) + 1) * t * Pl (n + 1) t - ↑(n + 1) * Pl (n + 1 - 1) t
      generalize √(1-2*y*t+y^2) = S at *
      --> S : ℝ;  p : 0 < S;  e : S ^ 2 = 1 - 2 * y * t + y ^ 2
      --> D : HasDerivAt (fun y => √(1 - 2 * y * t + y ^ 2)) ((y - t) / S) y;  ih : HasDerivAt … (… / S) y
      --> ⊢ … / S + ((y - t) / S * (y ^ (n + 1) * Pl (n + 1) t) + S * …) = … / S
      push_cast at this ⊢; field_simp; rw [e]; /-> this : (↑n + 1 + 1) * Pl (n + 1 + 1) t = (2 * (↑n + 1) + 1) * t * Pl (n + 1) t - (↑n + 1) * Pl n t  ⊢ … + Pl (n + 1) t * ((y - t) * y ^ (n + 1) + (↑n + 1) * y ^ n * (1 - 2 * y * t + y ^ 2)) = y ^ (n + 1) * (↑n + 1 + 1) * … -/ linear_combination y^(n+1)*this
  have b (n : ℕ) := norm_image_sub_le_of_norm_deriv_le_segment' (C := (n+1)*x^n*(1*1+1)/(1-x)) (fun y hy => (d n y hy).hasDerivWithinAt) (fun y hy => by
    --> n : ℕ;  y : ℝ;  hy : y ∈ Set.Ico 0 x
    --> ⊢ ‖(↑n + 1) * y ^ n * (y * Pl n t - Pl (n + 1) t) / √(1 - 2 * y * t + y ^ 2)‖ ≤ (↑n + 1) * x ^ n * (1 * 1 + 1) / (1 - x)
    have := hy.1
    --> this : 0 ≤ y
    rw [norm_eq_abs,abs_div,abs_mul,abs_of_nonneg (sqrt_nonneg _),abs_of_nonneg (by positivity)]
    --> ⊢ (↑n + 1) * y ^ n * |y * Pl n t - Pl (n + 1) t| / √(1 - 2 * y * t + y ^ 2) ≤ …
    gcongr
    --> ⊢ y ≤ x
    · exact hy.2.le
    --> ⊢ |y * Pl n t - Pl (n + 1) t| ≤ 1 * 1 + 1
    · grw [abs_sub,abs_mul,Ple _ ht,Ple _ ht,abs_of_nonneg this,hy.2,h1]
    --> ⊢ 1 - x ≤ √(1 - 2 * y * t + y ^ 2)
    · exact lo y ⟨hy.1,hy.2.le⟩) x ⟨h0,le_rfl⟩
  --> b : ∀ (n : ℕ), ‖∑ q ∈ range (n + 1), √(1 - 2 * x * t + x ^ 2) * (x ^ q * Pl q t) - ∑ q ∈ range (n + 1), √(1 - 2 * 0 * t + 0 ^ 2) * (0 ^ q * Pl q t)‖ ≤ (↑n + 1) * x ^ n * (1 * 1 + 1) / (1 - x) * (x - 0)
  have S := (sumB s 1 fun q => Ple q ht).hasSum
  --> S : HasSum (fun q => x ^ q * Pl q t) (∑' (b : ℕ), x ^ b * Pl b t)
  have T := (S.mul_left √(1-2*x*t+x^2)).tendsto_sum_nat.comp (tendsto_add_atTop_nat 1)
  --> T : Tendsto ((fun n => ∑ i ∈ range n, √(1 - 2 * x * t + x ^ 2) * (x ^ i * Pl i t)) ∘ fun a => a + 1) atTop (𝓝 (√(1 - 2 * x * t + x ^ 2) * ∑' (b : ℕ), x ^ b * Pl b t))
  have z := ((((tendsto_self_mul_const_pow_of_lt_one h0 h1).add s.tendsto_atTop_zero).mul_const (1*1+1)).div_const (1-x)).mul_const (x-0)
  --> z : Tendsto (fun x_1 => (↑x_1 * x ^ x_1 + x ^ x_1) * (1 * 1 + 1) / (1 - x) * (x - 0)) atTop (𝓝 ((0 + 0) * (1 * 1 + 1) / (1 - x) * (x - 0)))
  have := le_of_tendsto_of_tendsto' (T.sub_const 1).norm z fun n => by
    --> n : ℕ
    --> ⊢ ‖((fun n => ∑ i ∈ range n, √(1 - 2 * x * t + x ^ 2) * (x ^ i * Pl i t)) ∘ fun a => a + 1) n - 1‖ ≤ (↑n * x ^ n + x ^ n) * (1 * 1 + 1) / (1 - x) * (x - 0)
    have e : ∑ q ∈ range (n+1), √(1-2*0*t+0^2)*(0^q*Pl q t) = 1 := by simp [sum_range_succ']
    have := b n
    --> this : ‖∑ q ∈ range (n + 1), √(1 - 2 * x * t + x ^ 2) * (x ^ q * Pl q t) - ∑ q ∈ range (n + 1), √(1 - 2 * 0 * t + 0 ^ 2) * (0 ^ q * Pl q t)‖ ≤ (↑n + 1) * x ^ n * (1 * 1 + 1) / (1 - x) * (x - 0)
    rw [e] at this; /-> this : ‖∑ q ∈ range (n + 1), √(1 - 2 * x * t + x ^ 2) * (x ^ q * Pl q t) - 1‖ ≤ (↑n + 1) * x ^ n * (1 * 1 + 1) / (1 - x) * (x - 0) -/ exact this.trans_eq (by ring)
  --> this : ‖√(1 - 2 * x * t + x ^ 2) * ∑' (b : ℕ), x ^ b * Pl b t - 1‖ ≤ (0 + 0) * (1 * 1 + 1) / (1 - x) * (x - 0)
  simp [sub_eq_zero] at this
  --> this : √(1 - 2 * x * t + x ^ 2) * ∑' (b : ℕ), x ^ b * Pl b t = 1
  rwa [eq_inv_of_mul_eq_one_right this] at S
lemma Ex.raise {g K} (h : Ex g K) : Ex (fun q => q/(2*q-1)*g (q-1)+(q+1)/(2*q+3)*g (q+1)) fun t => t*K t := by
  have k (t) (ht : |t| ≤ 1) : HasSum (fun q : ℕ => (q/(2*q-1)*g (q-1)+(q+1)/(2*q+3)*g (q+1))*Pl q t) (t*K t) := by
    have s (c : ℝ) (c0 : 0 ≤ c) (c1 : c ≤ 1) (f : ℕ → ℕ) := (sumB (sumB (f := fun q => (q+c)/(2*q+1)) h.1 1 fun q => by
      --> c : ℝ;  c0 : 0 ≤ c;  c1 : c ≤ 1;  f : ℕ → ℕ;  q : ℕ  ⊢ |(↑q + c) / (2 * ↑q + 1)| ≤ 1
      rw [abs_of_nonneg (by positivity),div_le_one (by positivity)]; linarith [q.cast_nonneg (α:=ℝ)]) 1 fun q => Ple (f q) ht).hasSum
    --> s : ∀ (c : ℝ), 0 ≤ c → c ≤ 1 → ∀ (f : ℕ → ℕ), HasSum (fun q => g q * ((↑q + c) / (2 * ↑q + 1)) * Pl (f q) t) (∑' (b : ℕ), g b * ((↑b + c) / (2 * ↑b + 1)) * Pl (f b) t)
    have a := s 1 zero_le_one le_rfl (·+1)
    --> a : HasSum (fun q => g q * ((↑q + 1) / (2 * ↑q + 1)) * Pl (q + 1) t) (∑' (b : ℕ), g b * ((↑b + 1) / (2 * ↑b + 1)) * Pl (b + 1) t)
    have b := s 0 le_rfl zero_le_one (·-1)
    --> b : HasSum (fun q => g q * ((↑q + 0) / (2 * ↑q + 1)) * Pl (q - 1) t) (∑' (b : ℕ), g b * ((↑b + 0) / (2 * ↑b + 1)) * Pl (b - 1) t)
    rw [((h.2 t ht).mul_left t).unique ((a.add b).congr_fun fun q => by field_simp; /-> q : ℕ  ⊢ t * g q * Pl q t * (↑q * 2 + 1) = g q * ((↑q + 1) * Pl (q + 1) t + (↑q + 0) * Pl (q - 1) t) -/ linear_combination -g q*P3 q t)]
    --> ⊢ HasSum … (∑' (b : ℕ), g b * ((↑b + 1) / (2 * ↑b + 1)) * Pl (b + 1) t + ∑' (b : ℕ), g b * ((↑b + 0) / (2 * ↑b + 1)) * Pl (b - 1) t)
    generalize (∑' q : ℕ, _*Pl (q+1) t) = A at a ⊢; generalize (∑' q : ℕ, _*Pl (q-1) t) = B at b ⊢
    --> A : ℝ;  a : HasSum (fun q => g q * ((↑q + 1) / (2 * ↑q + 1)) * Pl (q + 1) t) A;  B : ℝ
    --> b : HasSum (fun q => g q * ((↑q + 0) / (2 * ↑q + 1)) * Pl (q - 1) t) B
    --> ⊢ HasSum (fun q => (↑q / (2 * ↑q - 1) * g (q - 1) + (↑q + 1) / (2 * ↑q + 3) * g (q + 1)) * Pl q t) (A + B)
    simp only [add_mul]
    --> ⊢ HasSum (fun q => ↑q / (2 * ↑q - 1) * g (q - 1) * Pl q t + (↑q + 1) / (2 * ↑q + 3) * g (q + 1) * Pl q t) (A + B)
    apply HasSum.add
    --> ⊢ HasSum (fun b => ↑b / (2 * ↑b - 1) * g (b - 1) * Pl b t) A
    · rw [← hasSum_nat_add_iff' 1]; simp; /-> ⊢ HasSum (fun n => (↑n + 1) / (2 * (↑n + 1) - 1) * g n * Pl (n + 1) t) A -/ exact a.congr_fun fun q => by ring
    --> ⊢ HasSum (fun b => (↑b + 1) / (2 * ↑b + 3) * g (b + 1) * Pl b t) B
    · rw [← hasSum_nat_add_iff' 1] at b; simp at b; /-> b : HasSum (fun n => g (n + 1) * ((↑n + 1) / (2 * (↑n + 1) + 1)) * Pl n t) B -/ exact b.congr_fun fun q => by ring
  exact ⟨by simpa [Pl1] using (k 1 (by simp)).summable, k⟩
end Br
end
end

-- Module Base
section
noncomputable section
namespace Br
open QM Numerics Finset Real Filter Topology
set_option maxHeartbeats 1000000
abbrev C3 := Config 3
abbrev P3' := Equiv.Perm (Fin 3)
def dv (x : C3) (i : Fin 3) : Space := x (![1,0,0] i)-x (![2,2,1] i)
def ds (x : C3) (i : Fin 3) := ‖dv x i‖
lemma ds_perm (x : C3) (σ : P3') (i) : ds (x∘σ) i = ds x (σ i) := by
  obtain h|h := (by decide : ∀ (σ : P3') (i : Fin 3), (σ (![1,0,0] i) = ![1,0,0] (σ i) ∧ σ (![2,2,1] i) = ![2,2,1] (σ i)) ∨ (σ (![1,0,0] i) = ![2,2,1] (σ i) ∧ σ (![2,2,1] i) = ![1,0,0] (σ i))) σ i
  --> h : σ (![1, 0, 0] i) = ![1, 0, 0] (σ i) ∧ σ (![2, 2, 1] i) = ![2, 2, 1] (σ i)
  all_goals simp only [ds,dv,Function.comp,h.1,h.2,norm_sub_rev]
def mon (α : Fin 3 → ℝ) (e l : Fin 3 → ℕ) (x : C3) := ∏ i, ‖x i‖^e i*ds x i^l i*rexp (-α i*‖x i‖)
lemma mon_perm (σ : P3') (α e l x) : mon (α∘σ) (e∘σ) (l∘σ) (x∘σ) = mon α e l x := by
  simp only [mon,ds_perm]; /-> ⊢ ∏ x_1, ‖(x ∘ ⇑σ) x_1‖ ^ (e ∘ ⇑σ) x_1 * ds x (σ x_1) ^ (l ∘ ⇑σ) x_1 * rexp (-(α ∘ ⇑σ) x_1 * ‖(x ∘ ⇑σ) x_1‖) = ∏ i, ‖x i‖ ^ e i * ds x i ^ l i * rexp (-α i * ‖x i‖) -/ exact Equiv.prod_comp σ fun i => ‖x i‖^e i*ds x i^l i*rexp (-α i*‖x i‖)
lemma mon_mul (α β e l e' l' x) : mon α e l x*mon β e' l' x = mon (α+β) (e+e') (l+l') x := by
  simp only [mon,← prod_mul_distrib,Pi.add_apply,neg_add,add_mul,exp_add]; /-> ⊢ ∏ x_1, ‖x x_1‖ ^ e x_1 * ds x x_1 ^ l x_1 * rexp (-α x_1 * ‖x x_1‖) * (‖x x_1‖ ^ e' x_1 * ds x x_1 ^ l' x_1 * rexp (-β x_1 * ‖x x_1‖)) = ∏ x_1, ‖x x_1‖ ^ (e x_1 + e' x_1) * ds x x_1 ^ (l x_1 + l' x_1) * (rexp (-α x_1 * ‖x x_1‖) * rexp (-β x_1 * ‖x x_1‖)) -/ exact prod_congr rfl fun _ _ => by ring
lemma mon_nn (α e l x) : 0 ≤ mon α e l x := by unfold mon ds; /-> ⊢ 0 ≤ ∏ i, ‖x i‖ ^ e i * ‖dv x i‖ ^ l i * rexp (-α i * ‖x i‖) -/ positivity
@[fun_prop] lemma cds (i) : Continuous fun x => ds x i := by unfold ds dv; /-> ⊢ Continuous fun x => ‖x (![1, 0, 0] i) - x (![2, 2, 1] i)‖ -/ fun_prop
@[fun_prop] lemma cmon (α e l) : Continuous (mon α e l) := by unfold mon; /-> ⊢ Continuous fun x => ∏ i, ‖x i‖ ^ e i * ds x i ^ l i * rexp (-α i * ‖x i‖) -/ fun_prop
def pf (o : ℕ) : P3' := ![1,finRotate 3,(finRotate 3)⁻¹,.swap 1 2,.swap 0 1,.swap 0 2] (Fin.ofNat 6 o)
lemma pm_eq (o) (i : Fin 3) : pm o i = pf o i := by
  refine Eq.trans ?_ ((by decide : ∀ (o : Fin 6) (i : Fin 3), (o.1+(1+o.1/3%2)*i.1)%3 = (![1,finRotate 3,(finRotate 3)⁻¹,.swap 1 2,.swap 0 1,.swap 0 2] o : P3') i) (Fin.ofNat 6 o) i)
  --> ⊢ pm o ↑i = (↑(Fin.ofNat 6 o) + (1 + ↑(Fin.ofNat 6 o) / 3 % 2) * ↑i) % 3
  simp only [pm,Fin.val_ofNat]; rw [show o%6/3%2=o/3%2 by omega]; /-> ⊢ (o + (1 + o / 3 % 2) * ↑i) % 3 = (o % 6 + (1 + o / 3 % 2) * ↑i) % 3 -/ omega
lemma pm0 (o) : pm o 0 = pf o 0 := pm_eq o 0
lemma pm1 (o) : pm o 1 = pf o 1 := pm_eq o 1
lemma pm2 (o) : pm o 2 = pf o 2 := pm_eq o 2
lemma sum_pf (f : P3' → ℝ) : ∑ σ, f σ = ∑ o ∈ range 6, f (pf o) := by
  rw [sum_range]; /-> ⊢ ∑ σ, f σ = ∑ i, f (pf ↑i) -/ exact (Function.Bijective.sum_comp (e := fun o : Fin 6 => pf o) (by decide) f).symm
lemma sum3 {M} [AddCommMonoid M] (σ : P3') (f : Fin 3 → M) : f (σ 0)+f (σ 1)+f (σ 2) = f 0+f 1+f 2 := by
  simpa only [Fin.sum_univ_three] using Equiv.sum_comp σ f
def pe (σ : P3') : C3 ≃ᵐ C3 := MeasurableEquiv.piCongrLeft (fun _ => Space) σ |>.symm
lemma pe_mp (σ : P3') : MeasurePreserving (pe σ) := (volume_measurePreserving_piCongrLeft (fun _ => Space) σ).symm
lemma ds_sq (x : C3) (i) : ds x i^2 = ‖x (![1,0,0] i)‖^2-2*inner ℝ (x (![1,0,0] i)) (x (![2,2,1] i))+‖x (![2,2,1] i)‖^2 := norm_sub_sq_real _ _
def Pos (x : C3) := ∀ i, 0 < ‖x i‖ ∧ 0 < ds x i
lemma aePos : ∀ᵐ x : C3, Pos x := by
  filter_upwards [ae_distinct,ae_all_iff.2 (ae_particle (N:=3) (volume.ae_ne (0:Space)))] with x a b i
  --> x : C3;  a : ∀ (i j : Fin 3), i ≠ j → x i ≠ x j;  b : ∀ (i : Fin 3), x i ≠ 0;  i : Fin 3
  --> ⊢ 0 < ‖x i‖ ∧ 0 < ds x i
  exact ⟨norm_pos_iff.2 (b i),norm_pos_iff.2 (sub_ne_zero.2 (a _ _ (by revert i; /-> ⊢ ∀ (i : Fin 3), ![1, 0, 0] i ≠ ![2, 2, 1] i -/ decide)))⟩
def DD (x : C3) := ∏ i, ‖x i‖*ds x i
def Good (m : ℕ) (e l : Fin 3 → ℕ) := 3 ≤ e 0+e 1+l 2+4*m ∧ 3 ≤ e 0+e 2+l 1+4*m ∧ 3 ≤ e 1+e 2+l 0+4*m
lemma Good.perm {m e l} (h : Good m e l) (σ : P3') : 3 ≤ e (σ 0)+e (σ 2)+l (σ 1)+4*m := by
  have := sum3 σ e; unfold Good at h
  --> h : 3 ≤ e 0 + e 1 + l 2 + 4 * m ∧ 3 ≤ e 0 + e 2 + l 1 + 4 * m ∧ 3 ≤ e 1 + e 2 + l 0 + 4 * m
  --> this : e (σ 0) + e (σ 1) + e (σ 2) = e 0 + e 1 + e 2
  generalize σ 1 = j at *
  --> j : Fin 3;  this : e (σ 0) + e j + e (σ 2) = e 0 + e 1 + e 2  ⊢ 3 ≤ e (σ 0) + e (σ 2) + l j + 4 * m
  obtain rfl|rfl|rfl : j=0∨j=1∨j=2 := by omega
  --> ⊢ 3 ≤ e (σ 0) + e (σ 2) + l 0 + 4 * m
  all_goals omega
end Br
end
end

-- Module Ang
section
noncomputable section
namespace Br
open QM Numerics Finset Real Filter Topology
set_option maxHeartbeats 1000000
def kap (X : ℝ) : ℕ → ℕ → ℝ
  | 0, q => 1/(2*q+1)
  | 1, q => if q = 0 then 1 else 0
  | l+2, q => (1+X)*kap X l q-(2*q*kap X l (q-1)+(2*q+2)*X*kap X l (q+1))/(2*q+1)
def gam (X : ℝ) (l q : ℕ) := (2*q+1)*kap X l q
lemma gams (X l) (q : ℕ) : gam X (l+2) q = (1+X)*gam X l q-2*q/(2*q-1)*gam X l (q-1)-(2*q+2)/(2*q+3)*X*gam X l (q+1) := by
  rcases q with _|q
  --> ⊢ gam X (l + 2) 0 = (1 + X) * gam X l 0 - 2 * ↑0 / (2 * ↑0 - 1) * gam X l (0 - 1) - (2 * ↑0 + 2) / (2 * ↑0 + 3) * X * gam X l (0 + 1)
  · simp [gam,kap]; /-> ⊢ 2 * X * kap X l 1 = 2 / 3 * X * ((2 + 1) * kap X l 1) -/ ring
  --> ⊢ gam X (l + 2) (q + 1) = (1 + X) * gam X l (q + 1) - 2 * ↑(q + 1) / (2 * ↑(q + 1) - 1) * gam X l (q + 1 - 1) - (2 * ↑(q + 1) + 2) / (2 * ↑(q + 1) + 3) * X * gam X l (q + 1 + 1)
  · simp only [gam,kap,Nat.add_sub_cancel]; push_cast; rw [show 2*(q+1:ℝ)-1=2*q+1 by ring]; field_simp; /-> ⊢ ((2 * (↑q + 1) + 1) * (1 + X) * kap X l (q + 1) - 2 * ((↑q + 1) * kap X l q + X * (↑q + 1 + 1) * kap X l (q + 1 + 1))) * (2 * (↑q + 1) + 3) = ((2 * (↑q + 1) + 1) * (1 + X) * kap X l (q + 1) - 2 * (↑q + 1) * kap X l q) * (2 * (↑q + 1) + 3) - 2 * X * (↑q + 1 + 1) * kap X l (q + 1 + 1) * (2 * (↑q + 1 + 1) + 1) -/ ring
lemma gam0 (X q) : gam X 0 q = 1 := by simp only [gam,kap]; /-> ⊢ (2 * ↑q + 1) * (1 / (2 * ↑q + 1)) = 1 -/ field_simp
lemma gam1 (X q) : gam X 1 q = if q = 0 then 1 else 0 := by by_cases h : q = 0 <;> simp [gam,kap,h]
def Kf (l : ℕ) (x t : ℝ) := √(1-2*x*t+x^2)^l/√(1-2*x*t+x^2)
lemma exK {x : ℝ} (h0 : 0 ≤ x) (h1 : x < 1) (l) : Ex (fun q => x^q*gam (x^2) l q) (Kf l x) := by
  have p (t) (ht : |t| ≤ 1) : 0 < 1-2*x*t+x^2 := (pow_pos (sub_pos.2 h1) 2).trans_le (Dge h0 ht)
  suffices k : ∀ t, |t| ≤ 1 → HasSum (fun q => x^q*gam (x^2) l q*Pl q t) (Kf l x t) from ⟨by simpa [Pl1] using (k 1 (by simp)).summable, k⟩
  induction l using Nat.twoStepInduction with
  --> ⊢ ∀ (t : ℝ), |t| ≤ 1 → HasSum (fun q => x ^ q * gam (x ^ 2) 0 q * Pl q t) (Kf 0 x t)
  | zero => simpa [gam0,Kf] using (genf h0 h1).2
  --> ⊢ ∀ (t : ℝ), |t| ≤ 1 → HasSum (fun q => x ^ q * gam (x ^ 2) 1 q * Pl q t) (Kf 1 x t)
  | one => intro t ht; simp only [Kf,pow_one,div_self (sqrt_pos.2 (p t ht)).ne']; /-> t : ℝ;  ht : |t| ≤ 1  ⊢ HasSum (fun q => x ^ q * gam (x ^ 2) 1 q * Pl q t) 1 -/ exact (hasSum_ite_eq 0 (1:ℝ)).congr_fun fun q => by by_cases h : q = 0 <;> simp [gam1,h]
  | more l k _ =>
    --> k : ∀ (t : ℝ), |t| ≤ 1 → HasSum (fun q => x ^ q * gam (x ^ 2) l q * Pl q t) (Kf l x t)
    --> a✝ : ∀ (t : ℝ), |t| ≤ 1 → HasSum (fun q => x ^ q * gam (x ^ 2) (l + 1) q * Pl q t) (Kf (l + 1) x t)
    --> ⊢ ∀ (t : ℝ), |t| ≤ 1 → HasSum (fun q => x ^ q * gam (x ^ 2) (l + 2) q * Pl q t) (Kf (l + 2) x t)
    intro t ht
    --> t : ℝ;  ht : |t| ≤ 1
    have E : Ex (fun q => x^q*gam (x^2) l q) _ := ⟨by simpa [Pl1] using (k 1 (by simp)).summable, k⟩
    --> E : Ex (fun q => x ^ q * gam (x ^ 2) l q) (Kf l x)
    rw [show Kf (l+2) x t = (1+x^2)*Kf l x t-2*x*(t*Kf l x t) by simp only [Kf,pow_add,sq_sqrt (p t ht).le]; /-> ⊢ √(1 - 2 * x * t + x ^ 2) ^ l * (1 - 2 * x * t + x ^ 2) / √(1 - 2 * x * t + x ^ 2) = (1 + x ^ 2) * (√(1 - 2 * x * t + x ^ 2) ^ l / √(1 - 2 * x * t + x ^ 2)) - 2 * x * (t * (√(1 - 2 * x * t + x ^ 2) ^ l / √(1 - 2 * x * t + x ^ 2))) -/ ring]
    --> ⊢ HasSum (fun q => x ^ q * gam (x ^ 2) (l + 2) q * Pl q t) ((1 + x ^ 2) * Kf l x t - 2 * x * (t * Kf l x t))
    refine (((k t ht).mul_left _).sub ((E.raise.2 t ht).mul_left _)).congr_fun fun q => ?_
    --> q : ℕ
    --> ⊢ … = (1 + x ^ 2) * (x ^ q * gam (x ^ 2) l q * Pl q t) - 2 * x * ((fun q => ↑q / (2 * ↑q - 1) * (x ^ (q - 1) * gam (x ^ 2) l (q - 1)) + (↑q + 1) / (2 * ↑q + 3) * (x ^ (q + 1) * gam (x ^ 2) l (q + 1))) q * Pl q t)
    rw [gams]; /-> ⊢ x ^ q * ((1 + x ^ 2) * gam (x ^ 2) l q - 2 * ↑q / (2 * ↑q - 1) * gam (x ^ 2) l (q - 1) - (2 * ↑q + 2) / (2 * ↑q + 3) * x ^ 2 * gam (x ^ 2) l (q + 1)) * Pl q t = … -/ rcases q with _|q <;> simp <;> ring
lemma kaps (X l) (q : ℕ) : (2*q+3)*kap X (l+2) (q+1) = (2*q+3)*(1+X)*kap X l (q+1)-(2*q+2)*kap X l q-(2*q+4)*X*kap X l (q+2) := by
  simp only [kap,Nat.add_sub_cancel]; push_cast; field_simp; /-> ⊢ (2 * ↑q + 3) * ((1 + X) * kap X l (q + 1) * (2 * (↑q + 1) + 1) - 2 * ((↑q + 1) * kap X l q + X * (↑q + 1 + 1) * kap X l (q + 1 + 1))) = (2 * (↑q + 1) + 1) * (… - 2 * (↑q + 1) * kap X l q - X * kap X l (q + 1 + 1) * (2 * ↑q + 4)) -/ ring
lemma kapF (X) (p : ℕ) : ∀ q : ℕ, p ≤ q → (2*q+3)*kap X (2*p+2) (q+1) = (2*p+1)*(X*kap X (2*p) (q+2)-kap X (2*p) q) := by
  induction p with
  --> ⊢ ∀ (q : ℕ), 0 ≤ q → (2 * ↑q + 3) * kap X (2 * 0 + 2) (q + 1) = (2 * ↑0 + 1) * (X * kap X (2 * 0) (q + 2) - kap X (2 * 0) q)
  | zero => intro q _; rw [kaps]; simp only [kap,Nat.mul_zero]; push_cast; field_simp; /-> q : ℕ;  a✝ : 0 ≤ q  ⊢ ((2 * ↑q + 3) * (1 + X) * (2 * ↑q + 1) - 2 * (↑q + 1) * (2 * (↑q + 1) + 1)) * (2 * (↑q + 2) + 1) - X * (2 * (↑q + 1) + 1) * (2 * ↑q + 1) * (2 * ↑q + 4) = (2 * (↑q + 1) + 1) * (2 * 0 + 1) * (X * (2 * ↑q + 1) - (2 * (↑q + 2) + 1)) -/ ring
  | succ p ih =>
    --> ih : ∀ (q : ℕ), p ≤ q → (2 * ↑q + 3) * kap X (2 * p + 2) (q + 1) = (2 * ↑p + 1) * (X * kap X (2 * p) (q + 2) - kap X (2 * p) q)
    --> ⊢ ∀ (q : ℕ), p + 1 ≤ q → (2 * ↑q + 3) * kap X (2 * (p + 1) + 2) (q + 1) = (2 * ↑(p + 1) + 1) * (X * kap X (2 * (p + 1)) (q + 2) - kap X (2 * (p + 1)) q)
    rintro (_|q) h
    --> h : p + 1 ≤ 0
    --> ⊢ (2 * ↑0 + 3) * kap X (2 * (p + 1) + 2) (0 + 1) = (2 * ↑(p + 1) + 1) * (X * kap X (2 * (p + 1)) (0 + 2) - kap X (2 * (p + 1)) 0)
    · omega
    --> q : ℕ;  h : p + 1 ≤ q + 1
    --> ⊢ (2 * ↑(q + 1) + 3) * kap X (2 * (p + 1) + 2) (q + 1 + 1) = (2 * ↑(p + 1) + 1) * (X * kap X (2 * (p + 1)) (q + 1 + 2) - kap X (2 * (p + 1)) (q + 1))
    have a := ih q (by omega); have b := ih (q+1) (by omega); have c := ih (q+2) (by omega)
    --> a : (2 * ↑q + 3) * kap X (2 * p + 2) (q + 1) = (2 * ↑p + 1) * (X * kap X (2 * p) (q + 2) - kap X (2 * p) q)
    --> b : (2 * ↑(q + 1) + 3) * kap X (2 * p + 2) (q + 1 + 1) = (2 * ↑p + 1) * (X * kap X (2 * p) (q + 1 + 2) - kap X (2 * p) (q + 1))
    --> c : (2 * ↑(q + 2) + 3) * kap X (2 * p + 2) (q + 2 + 1) = (2 * ↑p + 1) * (X * kap X (2 * p) (q + 2 + 2) - kap X (2 * p) (q + 2))
    have d := kaps X (2*p) q; have e := kaps X (2*p) (q+2)
    --> d : (2 * ↑q + 3) * kap X (2 * p + 2) (q + 1) = (2 * ↑q + 3) * (1 + X) * kap X (2 * p) (q + 1) - (2 * ↑q + 2) * kap X (2 * p) q - (2 * ↑q + 4) * X * kap X (2 * p) (q + 2)
    --> e : (2 * ↑(q + 2) + 3) * kap X (2 * p + 2) (q + 2 + 1) = (2 * ↑(q + 2) + 3) * (1 + X) * kap X (2 * p) (q + 2 + 1) - (2 * ↑(q + 2) + 2) * kap X (2 * p) (q + 2) - (2 * ↑(q + 2) + 4) * X * kap X (2 * p) (q + 2 + 2)
    rw [kaps, show 2*(p+1)=2*p+2 by ring]
    --> ⊢ (2 * ↑(q + 1) + 3) * (1 + X) * kap X (2 * p + 2) (q + 1 + 1) - (2 * ↑(q + 1) + 2) * kap X (2 * p + 2) (q + 1) - (2 * ↑(q + 1) + 4) * X * kap X (2 * p + 2) (q + 1 + 2) = (2 * ↑(p + 1) + 1) * (X * kap X (2 * p + 2) (q + 1 + 2) - kap X (2 * p + 2) (q + 1))
    simp only [add_assoc,Nat.reduceAdd] at *; push_cast at *
    --> h : p ≤ q
    --> b : (2 * (↑q + 1) + 3) * kap X (2 * p + 2) (q + 2) = (2 * ↑p + 1) * (X * kap X (2 * p) (q + 3) - kap X (2 * p) (q + 1))
    --> c : (2 * (↑q + 2) + 3) * kap X (2 * p + 2) (q + 3) = (2 * ↑p + 1) * (X * kap X (2 * p) (q + 4) - kap X (2 * p) (q + 2))
    --> e : (2 * (↑q + 2) + 3) * kap X (2 * p + 2) (q + 3) = (2 * (↑q + 2) + 3) * (1 + X) * kap X (2 * p) (q + 3) - (2 * (↑q + 2) + 2) * kap X (2 * p) (q + 2) - (2 * (↑q + 2) + 4) * X * kap X (2 * p) (q + 4)
    --> ⊢ (2 * (↑q + 1) + 3) * (1 + X) * kap X (2 * p + 2) (q + 2) - (2 * (↑q + 1) + 2) * kap X (2 * p + 2) (q + 1) - (2 * (↑q + 1) + 4) * X * kap X (2 * p + 2) (q + 3) = (2 * (↑p + 1) + 1) * (X * kap X (2 * p + 2) (q + 3) - kap X (2 * p + 2) (q + 1))
    generalize 2*p = l at *
    --> l : ℕ
    --> ih : ∀ (q : ℕ), p ≤ q → (2 * ↑q + 3) * kap X (l + 2) (q + 1) = (2 * ↑p + 1) * (X * kap X l (q + 2) - kap X l q)
    --> a : (2 * ↑q + 3) * kap X (l + 2) (q + 1) = (2 * ↑p + 1) * (X * kap X l (q + 2) - kap X l q)
    --> d : (2 * ↑q + 3) * kap X (l + 2) (q + 1) = (2 * ↑q + 3) * (1 + X) * kap X l (q + 1) - (2 * ↑q + 2) * kap X l q - (2 * ↑q + 4) * X * kap X l (q + 2)
    --> b : (2 * (↑q + 1) + 3) * kap X (l + 2) (q + 2) = (2 * ↑p + 1) * (X * kap X l (q + 3) - kap X l (q + 1))
    --> c : (2 * (↑q + 2) + 3) * kap X (l + 2) (q + 3) = (2 * ↑p + 1) * (X * kap X l (q + 4) - kap X l (q + 2))
    --> e : (2 * (↑q + 2) + 3) * kap X (l + 2) (q + 3) = (2 * (↑q + 2) + 3) * (1 + X) * kap X l (q + 3) - (2 * (↑q + 2) + 2) * kap X l (q + 2) - (2 * (↑q + 2) + 4) * X * kap X l (q + 4)
    --> ⊢ (2 * (↑q + 1) + 3) * (1 + X) * kap X (l + 2) (q + 2) - (2 * (↑q + 1) + 2) * kap X (l + 2) (q + 1) - (2 * (↑q + 1) + 4) * X * kap X (l + 2) (q + 3) = (2 * (↑p + 1) + 1) * (X * kap X (l + 2) (q + 3) - kap X (l + 2) (q + 1))
    apply mul_left_cancel₀ (show (2*q+3:ℝ)*(2*q+7) ≠ 0 by positivity)
    --> ⊢ (2 * ↑q + 3) * (2 * ↑q + 7) * (… - …) = (2 * ↑q + 3) * (2 * ↑q + 7) * ((2 * (↑p + 1) + 1) * …)
    linear_combination (2*q+3:ℝ)*(2*q+7)*(1+X)*b+(2*q+7:ℝ)*((2*p+1)*d-(2*q+2)*a)-(2*q+3:ℝ)*X*((2*p+1)*e+(2*q+8)*c)
lemma kap3 (X) (p q : ℕ) (h : p ≤ q) : ((2*q+3)^2-(2*p+4)^2)*kap X (2*p+2+2) (q+1) = -2*(2*p+3)^2*(1+X)*kap X (2*p+2) (q+1)+(2*p+3)*(2*p+1)*(1-X)^2*kap X (2*p) (q+1) ∨ p = q := by
  rcases h.eq_or_lt with h|h
  --> h : p = q
  · exact .inr h
  --> h : p < q
  left
  --> ⊢ ((2 * ↑q + 3) ^ 2 - (2 * ↑p + 4) ^ 2) * kap X (2 * p + 2 + 2) (q + 1) = -2 * (2 * ↑p + 3) ^ 2 * (1 + X) * kap X (2 * p + 2) (q + 1) + (2 * ↑p + 3) * (2 * ↑p + 1) * (1 - X) ^ 2 * kap X (2 * p) (q + 1)
  have R (p q : ℕ) (h : p ≤ q) : (2*q+1-2*p)*kap X (2*p+2) (q+1) = -(2*p+1)*((1+X)*kap X (2*p) (q+1)-2*X*kap X (2*p) (q+2)) := by
    apply mul_left_cancel₀ (show (2*q+3:ℝ) ≠ 0 by positivity)
    --> ⊢ (2 * ↑q + 3) * ((2 * ↑q + 1 - 2 * ↑p) * kap X (2 * p + 2) (q + 1)) = (2 * ↑q + 3) * (-(2 * ↑p + 1) * …)
    linear_combination (2*q+2:ℝ)*kapF X p q h-(2*p+1:ℝ)*kaps X (2*p) q
  have S : (2*q+7+2*p)*kap X (2*p+2) (q+2) = (2*p+1)*((1+X)*kap X (2*p) (q+2)-2*kap X (2*p) (q+1)) := by
    have a := kapF X p (q+1) (by omega); have b := kaps X (2*p) (q+1)
    --> a : (2 * ↑(q + 1) + 3) * kap X (2 * p + 2) (q + 1 + 1) = (2 * ↑p + 1) * (X * kap X (2 * p) (q + 1 + 2) - kap X (2 * p) (q + 1))
    --> b : (2 * ↑(q + 1) + 3) * kap X (2 * p + 2) (q + 1 + 1) = (2 * ↑(q + 1) + 3) * (1 + X) * kap X (2 * p) (q + 1 + 1) - (2 * ↑(q + 1) + 2) * kap X (2 * p) (q + 1) - (2 * ↑(q + 1) + 4) * X * kap X (2 * p) (q + 1 + 2)
    simp only [add_assoc,Nat.reduceAdd] at *; push_cast at *
    --> a : (2 * (↑q + 1) + 3) * kap X (2 * p + 2) (q + 2) = (2 * ↑p + 1) * (X * kap X (2 * p) (q + 3) - kap X (2 * p) (q + 1))
    --> b : (2 * (↑q + 1) + 3) * kap X (2 * p + 2) (q + 2) = (2 * (↑q + 1) + 3) * (1 + X) * kap X (2 * p) (q + 2) - (2 * (↑q + 1) + 2) * kap X (2 * p) (q + 1) - (2 * (↑q + 1) + 4) * X * kap X (2 * p) (q + 3)
    --> ⊢ (2 * ↑q + (7 + 2 * ↑p)) * kap X (2 * p + 2) (q + 2) = …
    apply mul_left_cancel₀ (show (2*q+5:ℝ) ≠ 0 by positivity)
    --> ⊢ (2 * ↑q + 5) * ((2 * ↑q + (7 + 2 * ↑p)) * kap X (2 * p + 2) (q + 2)) = (2 * ↑q + 5) * ((2 * ↑p + 1) * …)
    linear_combination (2*q+6:ℝ)*a+(2*p+1:ℝ)*b
  have b := R (p+1) q h
  --> b : (2 * ↑q + 1 - 2 * ↑(p + 1)) * kap X (2 * (p + 1) + 2) (q + 1) = -(2 * ↑(p + 1) + 1) * ((1 + X) * kap X (2 * (p + 1)) (q + 1) - 2 * X * kap X (2 * (p + 1)) (q + 2))
  rw [show 2*(p+1)=2*p+2 by ring] at b; push_cast at b
  --> b : (2 * ↑q + 1 - 2 * (↑p + 1)) * kap X (2 * p + 2 + 2) (q + 1) = -(2 * (↑p + 1) + 1) * ((1 + X) * kap X (2 * p + 2) (q + 1) - 2 * X * kap X (2 * p + 2) (q + 2))
  linear_combination (2*q+7+2*p:ℝ)*b+2*X*(2*p+3)*S-(2*p+3)*(1+X)*R p q h.le
lemma cbs (t p : ℕ) : cb t (p+2) = 4/3*((2*p+3)^2*cb t (p+1)+(2*p+3)*(2*p+1)*t^2*cb t p) := by
  rw [cb]; simp; /-> ⊢ (2 * (↑p + 2) - 1) ^ 2 * cb t (p + 1) + (2 * (↑p + 2) - 1) * (2 * (↑p + 2) - 3) * ↑t ^ 2 * cb t p = (2 * ↑p + 3) ^ 2 * cb t (p + 1) + … -/ ring
lemma cb0 (t) : cb t 0 = 1 := by rw [cb]; /-> ⊢ (if 0 = 0 then 1 else if 0 = 1 then ↑t + 1 else 4 / 3 * ((2 * ↑0 - 1) ^ 2 * cb t (0 - 1) + (2 * ↑0 - 1) * (2 * ↑0 - 3) * ↑t ^ 2 * cb t (0 - 2))) = 1 -/ simp
lemma cb1 (t) : cb t 1 = t+1 := by rw [cb]; /-> ⊢ (if 1 = 0 then 1 else if 1 = 1 then ↑t + 1 else 4 / 3 * ((2 * ↑1 - 1) ^ 2 * cb t (1 - 1) + (2 * ↑1 - 1) * (2 * ↑1 - 3) * ↑t ^ 2 * cb t (1 - 2))) = ↑t + 1 -/ simp
lemma cbp (t p) : 0 ≤ cb t p := by
  induction p using Nat.twoStepInduction <;> simp only [cb0,cb1,cbs] <;> positivity
lemma gamle {X M : ℝ} (x0 : 0 ≤ X) (x1 : X ≤ 1) (hM : 1 ≤ M) {t q : ℕ} (h : q*(1-X) ≤ 2*t*M) (hq : 2 ≤ q) (p) (hp : 2*p ≤ q) :
    |gam X (2*p) q| ≤ cb t p*(M/q^2)^p := by
  have q2 : (2:ℝ) ≤ q := mod_cast hq
  have u0 := sub_nonneg.2 x1
  --> u0 : 0 ≤ 1 - X
  have u : 1-X ≤ 2*t*M/q := by rw [le_div_iff₀' (by positivity)]; /-> ⊢ ↑q * (1 - X) ≤ 2 * ↑t * M -/ exact h
  induction p using Nat.twoStepInduction with
  --> hp : 2 * 0 ≤ q  ⊢ |gam X (2 * 0) q| ≤ cb t 0 * (M / ↑q ^ 2) ^ 0
  | zero => simp [gam0,cb0]
  | one =>
    --> hp : 2 * 1 ≤ q  ⊢ |gam X (2 * 1) q| ≤ cb t 1 * (M / ↑q ^ 2) ^ 1
    have : (0:ℝ) < 2*q-1 := by linarith
    have e : gam X (2*1) q = -((1-X)/(2*q+3)+4/((2*q+3)*(2*q-1))) := by rw [gams X 0]; simp only [gam0]; field_simp; /-> ⊢ ((1 + X) * (2 * ↑q - 1) - 2 * ↑q) * (2 * ↑q + 3) - X * 2 * (2 * ↑q - 1) * (↑q + 1) = -((2 * ↑q - 1) * (1 - X) + 4) -/ ring
    rw [e,abs_neg,abs_of_nonneg (by positivity),cb1]
    --> ⊢ (1 - X) / (2 * ↑q + 3) + 4 / ((2 * ↑q + 3) * (2 * ↑q - 1)) ≤ (↑t + 1) * (M / ↑q ^ 2) ^ 1
    calc _ ≤ 2*t*M/q/(2*q)+4*M/(4*q^2) := by gcongr ?_/?_+?_/?_ <;> nlinarith
      _ = _ := by field_simp
  | more p a b =>
    --> a : 2 * p ≤ q → |gam X (2 * p) q| ≤ cb t p * (M / ↑q ^ 2) ^ p
    --> b : 2 * (p + 1) ≤ q → |gam X (2 * (p + 1)) q| ≤ cb t (p + 1) * (M / ↑q ^ 2) ^ (p + 1)
    --> hp : 2 * (p + 2) ≤ q  ⊢ |gam X (2 * (p + 2)) q| ≤ cb t (p + 2) * (M / ↑q ^ 2) ^ (p + 2)
    have a := a (by omega); have b := b (by omega)
    --> a : |gam X (2 * p) q| ≤ cb t p * (M / ↑q ^ 2) ^ p
    --> b : |gam X (2 * (p + 1)) q| ≤ cb t (p + 1) * (M / ↑q ^ 2) ^ (p + 1)
    have hp' : 2*(p+2:ℝ) ≤ q := mod_cast hp
    have e : ((2*q+1)^2-(2*p+4)^2)*gam X (2*(p+2)) q = (2*p+3)*(2*p+1)*(1-X)^2*gam X (2*p) q-2*(2*p+3)^2*(1+X)*gam X (2*(p+1)) q := by
      obtain ⟨q,rfl⟩ : ∃ r, q=r+1 := ⟨q-1,by omega⟩
      --> ⊢ ((2 * ↑(q + 1) + 1) ^ 2 - (2 * ↑p + 4) ^ 2) * gam X (2 * (p + 2)) (q + 1) = … * gam X (2 * p) (q + 1) - 2 * (2 * ↑p + 3) ^ 2 * (1 + X) * gam X (2 * (p + 1)) (q + 1)
      simp only [gam,show 2*(p+2)=2*p+2+2 by ring,show 2*(p+1)=2*p+2 by ring]; push_cast
      --> ⊢ ((2 * (↑q + 1) + 1) ^ 2 - (2 * ↑p + 4) ^ 2) * ((2 * (↑q + 1) + 1) * kap X (2 * p + 2 + 2) (q + 1)) = … * ((2 * (↑q + 1) + 1) * kap X (2 * p) (q + 1)) - 2 * (2 * ↑p + 3) ^ 2 * (1 + X) * ((2 * (↑q + 1) + 1) * kap X (2 * p + 2) (q + 1))
      linear_combination (2*q+3:ℝ)*(kap3 X p q (by omega)).resolve_right (by omega)
    have := cbp t p; have := cbp t (p+1)
    --> this✝ : 0 ≤ cb t p;  this : 0 ≤ cb t (p + 1)
    refine le_of_mul_le_mul_left ?_ (show (0:ℝ) < 3*q^2 by positivity)
    --> ⊢ 3 * ↑q ^ 2 * |gam X (2 * (p + 2)) q| ≤ 3 * ↑q ^ 2 * (cb t (p + 2) * (M / ↑q ^ 2) ^ (p + 2))
    calc _ ≤ |((2*q+1)^2-(2*p+4)^2)*gam X (2*(p+2)) q| := by
          rw [abs_mul]; gcongr ?_*_; /-> ⊢ 3 * ↑q ^ 2 ≤ |(2 * ↑q + 1) ^ 2 - (2 * ↑p + 4) ^ 2| -/ exact le_trans (by nlinarith [p.cast_nonneg (α:=ℝ)]) (le_abs_self _)
      _ ≤ (2*p+3)*(2*p+1)*(2*t*M/q)^2*(cb t p*(M/q^2)^p)+2*(2*p+3)^2*(M+M)*(cb t (p+1)*(M/q^2)^(p+1)) := by
          rw [e]; refine (abs_sub _ _).trans (add_le_add ?_ ?_) <;> rw [abs_mul,abs_of_nonneg (by positivity)] <;> gcongr; /-> ⊢ X ≤ M -/ linarith
      _ = _ := by rw [cbs,pow_add _ p,pow_add _ p]; generalize (M/q^2)^p = w; field_simp; /-> w : ℝ  ⊢ 2 * w * (2 * (2 * ↑p + 1) * ↑t ^ 2 * cb t p + (2 * ↑p + 3) * (1 + 1) * cb t (p + 1)) = w * 4 * ((2 * ↑p + 3) * cb t (p + 1) + (2 * ↑p + 1) * ↑t ^ 2 * cb t p) -/ ring
lemma gamz (X l) : ∀ q, l%2=1 → l/2<q → gam X l q = 0 := by
  induction l using Nat.twoStepInduction with
  --> ⊢ ∀ (q : ℕ), 0 % 2 = 1 → 0 / 2 < q → gam X 0 q = 0
  | zero => simp
  --> ⊢ ∀ (q : ℕ), 1 % 2 = 1 → 1 / 2 < q → gam X 1 q = 0
  | one => intro q _ _; /-> q : ℕ;  a✝¹ : 1 % 2 = 1;  a✝ : 1 / 2 < q -/ rw [gam1,if_neg (by omega)]
  --> a : ∀ (q : ℕ), l % 2 = 1 → l / 2 < q → gam X l q = 0
  --> a✝ : ∀ (q : ℕ), (l + 1) % 2 = 1 → (l + 1) / 2 < q → gam X (l + 1) q = 0
  --> ⊢ ∀ (q : ℕ), (l + 2) % 2 = 1 → (l + 2) / 2 < q → gam X (l + 2) q = 0
  | more l a _ => intro q _ _; /-> q : ℕ;  a✝¹ : (l + 2) % 2 = 1;  a✝ : (l + 2) / 2 < q -/ rw [gams,a,a,a] <;> first | omega | simp
lemma gamc (X l) : ∀ q, q+l ≤ qmax+59 → gam X l q = ∑ s ∈ range (l/2+1), gc l q s*X^s := by
  induction l using Nat.twoStepInduction with
  --> ⊢ ∀ (q : ℕ), q + 0 ≤ qmax + 59 → gam X 0 q = ∑ s ∈ range (0 / 2 + 1), gc 0 q s * X ^ s
  | zero => intro q h; simp; rw [gc,if_neg (by omega)]; /-> q : ℕ;  h : q + 0 ≤ qmax + 59  ⊢ gam X 0 q = if 0 < 2 then ↑(if 0 = 0 ∧ (0 = 0 ∨ q = 0) then 1 else 0) else if 0 / 2 < 0 then 0 else gc (0 - 2) q 0 - 2 * ↑q / (2 * ↑q - 1) * gc (0 - 2) (q - 1) 0 + if 0 = 0 then 0 else gc (0 - 2) q (0 - 1) - (2 * ↑q + 2) / (2 * ↑q + 3) * gc (0 - 2) (q + 1) (0 - 1) -/ simp [gam0]
  --> ⊢ ∀ (q : ℕ), q + 1 ≤ qmax + 59 → gam X 1 q = ∑ s ∈ range (1 / 2 + 1), gc 1 q s * X ^ s
  | one => intro q h; simp; rw [gc,if_neg (by omega)]; /-> q : ℕ;  h : q + 1 ≤ qmax + 59  ⊢ gam X 1 q = if 1 < 2 then ↑(if 0 = 0 ∧ (1 = 0 ∨ q = 0) then 1 else 0) else if 1 / 2 < 0 then 0 else gc (1 - 2) q 0 - 2 * ↑q / (2 * ↑q - 1) * gc (1 - 2) (q - 1) 0 + if 0 = 0 then 0 else gc (1 - 2) q (0 - 1) - (2 * ↑q + 2) / (2 * ↑q + 3) * gc (1 - 2) (q + 1) (0 - 1) -/ simp [gam1]
  | more l a _ =>
    --> a : ∀ (q : ℕ), q + l ≤ qmax + 59 → gam X l q = ∑ s ∈ range (l / 2 + 1), gc l q s * X ^ s
    --> a✝ : ∀ (q : ℕ), q + (l + 1) ≤ qmax + 59 → gam X (l + 1) q = ∑ s ∈ range ((l + 1) / 2 + 1), gc (l + 1) q s * X ^ s
    --> ⊢ ∀ (q : ℕ), q + (l + 2) ≤ qmax + 59 → gam X (l + 2) q = ∑ s ∈ range ((l + 2) / 2 + 1), gc (l + 2) q s * X ^ s
    intro q h
    --> q : ℕ;  h : q + (l + 2) ≤ qmax + 59
    have z (q) : gc l q (l/2+1) = 0 := by rw [gc]; /-> ⊢ (if qmax + 59 < q + l then 0 else if l < 2 then ↑(if l / 2 + 1 = 0 ∧ (l = 0 ∨ q = 0) then 1 else 0) else if l / 2 < l / 2 + 1 then 0 else gc (l - 2) q (l / 2 + 1) - 2 * ↑q / (2 * ↑q - 1) * gc (l - 2) (q - 1) (l / 2 + 1) + if l / 2 + 1 = 0 then 0 else gc (l - 2) q (l / 2 + 1 - 1) - (2 * ↑q + 2) / (2 * ↑q + 3) * gc (l - 2) (q + 1) (l / 2 + 1 - 1)) = 0 -/ simp
    rw [gams,a _ (by omega),a _ (by omega),a _ (by omega),show (l+2)/2=l/2+1 by omega]; symm
    --> ⊢ ∑ s ∈ range (l / 2 + 1 + 1), gc (l + 2) q s * X ^ s = (1 + X) * ∑ s ∈ range (l / 2 + 1), gc l q s * X ^ s - 2 * ↑q / (2 * ↑q - 1) * ∑ s ∈ range (l / 2 + 1), gc l (q - 1) s * X ^ s - (2 * ↑q + 2) / (2 * ↑q + 3) * X * ∑ s ∈ range (l / 2 + 1), gc l (q + 1) s * X ^ s
    rw [sum_congr rfl fun s hs => by rw [gc,if_neg (by omega),if_neg (by omega),if_neg (by simp at hs; omega),add_mul]]
    --> ⊢ ∑ s ∈ range (l / 2 + 1 + 1), ((gc (l + 2 - 2) q s - 2 * ↑q / (2 * ↑q - 1) * gc (l + 2 - 2) (q - 1) s) * X ^ s + (if s = 0 then 0 else gc (l + 2 - 2) q (s - 1) - (2 * ↑q + 2) / (2 * ↑q + 3) * gc (l + 2 - 2) (q + 1) (s - 1)) * X ^ s) = …
    rw [sum_add_distrib,sum_range_succ,sum_range_succ' _ (l/2+1)]
    simp only [Nat.add_sub_cancel,z,if_true,Nat.succ_ne_zero,if_false,mul_zero,sub_zero,zero_mul,add_zero,mul_sum,← sum_add_distrib,← sum_sub_distrib]
    --> ⊢ ∑ x ∈ range (l / 2 + 1), ((gc l q x - 2 * ↑q / (2 * ↑q - 1) * gc l (q - 1) x) * X ^ x + (gc l q x - (2 * ↑q + 2) / (2 * ↑q + 3) * gc l (q + 1) x) * X ^ (x + 1)) = ∑ x ∈ range (l / 2 + 1), ((1 + X) * (gc l q x * X ^ x) - 2 * ↑q / (2 * ↑q - 1) * (gc l (q - 1) x * X ^ x) - (2 * ↑q + 2) / (2 * ↑q + 3) * X * (gc l (q + 1) x * X ^ x))
    exact sum_congr rfl fun _ _ => by ring
def tm (l m n : ℕ) (z y : ℝ) (q : ℕ) := y^l*(z^(2*q)*(gam ((z/y)^2) l q*gam (z^2) m q*gam (y^2) n q)/(2*q+1)^2)
def AA (l m n z y) := ∑' q, tm l m n z y q
lemma tmfin {l m n Q} (h : qok l m n Q = 1) {z y : ℝ} (y0 : 0 < y) : ∑ q ∈ range Q, tm l m n z y q = ∑ g ∈ range (l/2+n/2+1), ∑ h ∈ range (Q+l/2+m/2), ang l m n Q g h*(z^(2*h)*y^(l%2+2*g)) := by
  simp only [qok,ite_eq_left_iff,zero_ne_one,imp_false,not_not] at h
  --> h : Q ≤ qmax ∧ l < 56 ∧ m < 56 ∧ n < 56 ∧ (l % 2 = 0 ∧ m % 2 = 0 ∧ n % 2 = 0 ∧ l ≤ Q ∧ m ≤ Q ∧ n ≤ Q ∧ 2 ≤ Q ∨ l % 2 = 1 ∧ l / 2 < Q ∨ m % 2 = 1 ∧ m / 2 < Q ∨ n % 2 = 1 ∧ n / 2 < Q)
  obtain ⟨_,_,_,_,-⟩ := h
  --> left✝³ : Q ≤ qmax;  left✝² : l < 56;  left✝¹ : m < 56;  left✝ : n < 56
  trans ∑ q ∈ range Q, ∑ s ∈ range (l/2+1), ∑ u ∈ range (m/2+1), ∑ w ∈ range (n/2+1), y^l*(z^(2*q)*((gc l q s*((z/y)^2)^s)*(gc m q u*(z^2)^u)*(gc n q w*(y^2)^w))/(2*q+1)^2)
  --> ⊢ ∑ q ∈ range Q, tm l m n z y q = ∑ q ∈ range Q, ∑ s ∈ range (l / 2 + 1), ∑ u ∈ range (m / 2 + 1), ∑ w ∈ range (n / 2 + 1), y ^ l * (z ^ (2 * q) * (gc l q s * ((z / y) ^ 2) ^ s * (gc m q u * (z ^ 2) ^ u) * (gc n q w * (y ^ 2) ^ w)) / (2 * ↑q + 1) ^ 2)
  · refine sum_congr rfl fun q hq => ?_
    --> q : ℕ;  hq : q ∈ range Q  ⊢ tm l m n z y q = …
    simp at hq
    --> hq : q < Q
    rw [tm,gamc _ l q (by omega),gamc _ m q (by omega),gamc _ n q (by omega)]
    --> ⊢ y ^ l * (z ^ (2 * q) * (((∑ s ∈ range (l / 2 + 1), gc l q s * ((z / y) ^ 2) ^ s) * ∑ s ∈ range (m / 2 + 1), gc m q s * (z ^ 2) ^ s) * ∑ s ∈ range (n / 2 + 1), gc n q s * (y ^ 2) ^ s) / (2 * ↑q + 1) ^ 2) = …
    simp only [← mul_sum,← sum_div,← sum_mul]
  --> ⊢ ∑ q ∈ range Q, ∑ s ∈ range (l / 2 + 1), ∑ u ∈ range (m / 2 + 1), ∑ w ∈ range (n / 2 + 1), y ^ l * (z ^ (2 * q) * (gc l q s * ((z / y) ^ 2) ^ s * (gc m q u * (z ^ 2) ^ u) * (gc n q w * (y ^ 2) ^ w)) / (2 * ↑q + 1) ^ 2) = …
  simp only [ang,sum_mul,ite_mul,zero_mul]
  --> ⊢ … = ∑ x ∈ range (l / 2 + n / 2 + 1), ∑ h ∈ range (Q + l / 2 + m / 2), ∑ x_1 ∈ range (l / 2 + 1), ∑ x_2 ∈ range (m / 2 + 1), if x_1 + x_2 ≤ h ∧ h - x_1 - x_2 < Q ∧ l / 2 ≤ x + x_1 ∧ x + x_1 - l / 2 ≤ n / 2 then gc l (h - x_1 - x_2) x_1 * gc m (h - x_1 - x_2) x_2 * gc n (h - x_1 - x_2) (x + x_1 - l / 2) / ↑((2 * (h - x_1 - x_2) + 1) ^ 2) * (z ^ (2 * h) * y ^ (l % 2 + 2 * x)) else 0
  simp only [← sum_product']
  rw [← sum_filter]
  refine sum_nbij' (fun p => (l/2-p.2.1+p.2.2.2,p.1+p.2.1+p.2.2.1,p.2.1,p.2.2.1)) (fun p => (p.2.1-p.2.2.1-p.2.2.2,p.2.2.1,p.2.2.2,p.1+p.2.2.1-l/2)) ?_ ?_ ?_ ?_ ?_ <;> rintro ⟨q,s,u,w⟩ h <;> simp only [Finset.mem_filter,mem_product,mem_range,Prod.mk.injEq,true_and,and_true] at h ⊢ <;> try omega
  --> q s u w : ℕ;  h : q < Q ∧ s < l / 2 + 1 ∧ u < m / 2 + 1 ∧ w < n / 2 + 1
  --> ⊢ … = gc l (q + s + u - s - u) s * gc m (q + s + u - s - u) u * gc n (q + s + u - s - u) (l / 2 - s + w + s - l / 2) / ↑((2 * (q + s + u - s - u) + 1) ^ 2) * (z ^ (2 * (q + s + u)) * y ^ (l % 2 + 2 * (l / 2 - s + w)))
  rw [show q+s+u-s-u=q by omega,show l/2-s+w+s-l/2=w by omega,show y^l=y^(l%2+2*(l/2-s)+2*s) by congr 1; /-> ⊢ l = l % 2 + 2 * (l / 2 - s) + 2 * s -/ omega]
  --> ⊢ y ^ (l % 2 + 2 * (l / 2 - s) + 2 * s) * … = gc l q s * gc m q u * gc n q w / ↑((2 * q + 1) ^ 2) * …
  push_cast; simp only [div_pow]; field_simp; /-> ⊢ … * z ^ (2 * q) * gc l q s * (z ^ 2) ^ s * gc m q u * (z ^ 2) ^ u * gc n q w * (y ^ 2) ^ w = gc l q s * (y ^ 2) ^ s * gc m q u * gc n q w * z ^ (2 * (q + s + u)) * y ^ (l % 2 + 2 * (l / 2 - s + w)) -/ ring
lemma tmle {a b c Q q : ℕ} (ha : 2*a ≤ Q) (hb : 2*b ≤ Q) (hc : 2*c ≤ Q) (h2 : 2 ≤ Q) (hq : Q ≤ q) {z y : ℝ} (z0 : 0 < z) (zy : z < y) (y1 : y < 1) :
    |tm (2*a) (2*b) (2*c) z y q| ≤ cb (a+b+c) a*cb (a+b+c) b*cb (a+b+c) c/(4*Q^(2*(a+b+c)))*(z^Q*y^(2*a))*((q:ℝ)^2)⁻¹ := by
  have y0 := z0.trans zy; have z1 := zy.trans y1
  --> y0 : 0 < y;  z1 : z < 1
  have q0 : 0 < q := by omega
  have Q0 : 0 < Q := by omega
  set t := a+b+c with ht
  --> ⊢ |tm (2 * a) (2 * b) (2 * c) z y q| ≤ cb t a * cb t b * cb t c / (4 * ↑Q ^ (2 * t)) * (z ^ Q * y ^ (2 * a)) * (↑q ^ 2)⁻¹
  have := cbp t a; have := cbp t b; have := cbp t c
  --> this✝¹ : 0 ≤ cb t a;  this✝ : 0 ≤ cb t b;  this : 0 ≤ cb t c
  have k : z^q*|gam ((z/y)^2) (2*a) q*gam (z^2) (2*b) q*gam (y^2) (2*c) q| ≤ cb t a*cb t b*cb t c/q^(2*t) := by
    by_cases t0 : t = 0
    --> t0 : t = 0
    · simp [t0,show a=0 by omega,show b=0 by omega,show c=0 by omega,gam0,cb0,pow_le_one₀ z0.le z1.le]
    --> t0 : ¬t = 0
    have u := sub_pos.2 z1
    --> u : 0 < 1 - z
    have tp : 0 < t := by omega
    set M := rexp (q*(1-z)/t) with hM
    have g (x : ℝ) (h : z ≤ x) (h1 : x ≤ 1) := gamle (X:=x^2) (M:=M) (t:=t) (q:=q) (by positivity) (by nlinarith) (one_le_exp (by positivity)) (by
      --> x : ℝ;  h : z ≤ x;  h1 : x ≤ 1  ⊢ ↑q * (1 - x ^ 2) ≤ 2 * ↑t * M
      calc _ ≤ q*(2*(1-z)) := by gcongr; /-> ⊢ 1 - x ^ 2 ≤ 2 * (1 - z) -/ nlinarith
        _ = 2*t*(q*(1-z)/t) := by field_simp
        _ ≤ _ := by gcongr; linarith [add_one_le_exp (q*(1-z)/t)]) (by omega)
    --> g : ∀ (x : ℝ), z ≤ x → x ≤ 1 → ∀ (p : ℕ), 2 * p ≤ q → |gam (x ^ 2) (2 * p) q| ≤ cb t p * (M / ↑q ^ 2) ^ p
    have e : z^q*M^t ≤ 1 := by
      calc _ ≤ rexp (z-1)^q*M^t := by gcongr; /-> ⊢ z ≤ rexp (z - 1) -/ linarith [add_one_le_exp (z-1)]
        _ = 1 := by rw [hM,← exp_nat_mul,← exp_nat_mul,← exp_add,exp_eq_one_iff]; field_simp; /-> ⊢ ↑q * (z - 1 + (1 - z)) = 0 -/ ring
    calc _ ≤ z^q*((cb t a*(M/q^2)^a)*(cb t b*(M/q^2)^b)*(cb t c*(M/q^2)^c)) := by
          rw [abs_mul,abs_mul]; gcongr
          --> ⊢ |gam ((z / y) ^ 2) (2 * a) q| ≤ cb t a * (M / ↑q ^ 2) ^ a
          exacts [g _ (le_div_self z0.le y0 y1.le) ((div_le_one y0).2 zy.le) _ (by omega),g _ le_rfl z1.le _ (by omega),g _ zy.le y1.le _ (by omega)]
      _ = z^q*M^t*(cb t a*cb t b*cb t c/q^(2*t)) := by rw [ht]; /-> ⊢ z ^ q * (cb (a + b + c) a * (M / ↑q ^ 2) ^ a * (cb (a + b + c) b * (M / ↑q ^ 2) ^ b) * (cb (a + b + c) c * (M / ↑q ^ 2) ^ c)) = z ^ q * M ^ (a + b + c) * (cb (a + b + c) a * cb (a + b + c) b * cb (a + b + c) c / ↑q ^ (2 * (a + b + c))) -/ ring
      _ ≤ _ := mul_le_of_le_one_left (by positivity) e
  calc _ = y^(2*a)*z^q*(z^q*|gam ((z/y)^2) (2*a) q*gam (z^2) (2*b) q*gam (y^2) (2*c) q|)/(2*q+1)^2 := by
        rw [tm,abs_mul,abs_div,abs_mul,abs_sq,abs_pow,abs_pow,abs_of_pos y0,abs_of_pos z0]; generalize (2*q+1:ℝ)^2 = w; /-> w : ℝ  ⊢ y ^ (2 * a) * (z ^ (2 * q) * … / w) = y ^ (2 * a) * z ^ q * (z ^ q * |gam ((z / y) ^ 2) (2 * a) q * gam (z ^ 2) (2 * b) q * gam (y ^ 2) (2 * c) q|) / w -/ ring
    _ ≤ y^(2*a)*z^Q*(cb t a*cb t b*cb t c/Q^(2*t))/(2*q)^2 := by
        gcongr _*?_*?_/?_^2
        --> ⊢ z ^ q ≤ z ^ Q
        · exact pow_le_pow_of_le_one z0.le z1.le hq
        --> ⊢ z ^ q * … ≤ cb t a * cb t b * cb t c / ↑Q ^ (2 * t)
        · exact k.trans (by gcongr)
        --> ⊢ 2 * ↑q ≤ 2 * ↑q + 1
        · simp
    _ = _ := by ring
lemma tmsum {z y : ℝ} (z0 : 0 < z) (zy : z < y) (y1 : y < 1) (l m n) : HasSum (tm l m n z y) (y^l/(4*π)^3*SI fun a => SI fun b => SI fun c => Kf l (z/y) (inner ℝ a b)*(Kf m z (inner ℝ a c)*Kf n y (inner ℝ b c))) := by
  have y0 := z0.trans zy
  --> y0 : 0 < y
  refine ((triple (exK (div_pos z0 y0).le ((div_lt_one y0).2 zy) l) (exK z0.le (zy.trans y1) m) (exK y0.le y1 n) (by unfold Kf; fun_prop) (by unfold Kf; fun_prop)).mul_left _).congr_fun fun q => ?_
  --> q : ℕ
  --> ⊢ tm l m n z y q = y ^ l / (4 * π) ^ 3 * ((4 * π) ^ 3 * ((z / y) ^ q * gam ((z / y) ^ 2) l q * (z ^ q * gam (z ^ 2) m q) * (y ^ q * gam (y ^ 2) n q) / (2 * ↑q + 1) ^ 2))
  rw [tm,div_pow z y q]; generalize gam _ l q = g; field_simp; /-> g : ℝ  ⊢ z ^ (2 * q) * g * gam (z ^ 2) m q * gam (y ^ 2) n q = g * gam (z ^ 2) m q * gam (y ^ 2) n q * (z ^ q) ^ 2 -/ ring
lemma tmtail {l m n Q} (h : qok l m n Q = 1) {z y : ℝ} (z0 : 0 < z) (zy : z < y) (y1 : y < 1) : |AA l m n z y-∑ q ∈ range Q, tm l m n z y q| ≤ aeps l m n Q*(z^Q*y^l) := by
  simp only [qok,ite_eq_left_iff,zero_ne_one,imp_false,not_not] at h
  --> h : Q ≤ qmax ∧ l < 56 ∧ m < 56 ∧ n < 56 ∧ (l % 2 = 0 ∧ m % 2 = 0 ∧ n % 2 = 0 ∧ l ≤ Q ∧ m ≤ Q ∧ n ≤ Q ∧ 2 ≤ Q ∨ l % 2 = 1 ∧ l / 2 < Q ∨ m % 2 = 1 ∧ m / 2 < Q ∨ n % 2 = 1 ∧ n / 2 < Q)
  have y0 := z0.trans zy
  --> y0 : 0 < y
  refine le_of_tendsto ((tmsum z0 zy y1 l m n).summable.hasSum.tendsto_sum_nat.sub_const _).abs ((eventually_ge_atTop Q).mono fun N hN => ?_)
  --> N : ℕ;  hN : Q ≤ N
  --> ⊢ |∑ i ∈ range N, tm l m n z y i - ∑ q ∈ range Q, tm l m n z y q| ≤ aeps l m n Q * (z ^ Q * y ^ l)
  rw [← sum_Ico_eq_sub _ hN]
  --> ⊢ |∑ k ∈ Ico Q N, tm l m n z y k| ≤ aeps l m n Q * (z ^ Q * y ^ l)
  rcases h.2.2.2.2 with ⟨a0,b0,c0,ha,hb,hc,h2⟩|k
  --> a0 : l % 2 = 0;  b0 : m % 2 = 0;  c0 : n % 2 = 0;  ha : l ≤ Q;  hb : m ≤ Q;  hc : n ≤ Q;  h2 : 2 ≤ Q
  · obtain ⟨a,rfl⟩ := Nat.dvd_of_mod_eq_zero a0; obtain ⟨b,rfl⟩ := Nat.dvd_of_mod_eq_zero b0; obtain ⟨c,rfl⟩ := Nat.dvd_of_mod_eq_zero c0
    --> a : ℕ;  a0 : 2 * a % 2 = 0;  ha : 2 * a ≤ Q;  b : ℕ;  b0 : 2 * b % 2 = 0;  hb : 2 * b ≤ Q;  c : ℕ
    --> c0 : 2 * c % 2 = 0;  hc : 2 * c ≤ Q
    --> h : Q ≤ qmax ∧ 2 * a < 56 ∧ 2 * b < 56 ∧ 2 * c < 56 ∧ (2 * a % 2 = 0 ∧ 2 * b % 2 = 0 ∧ 2 * c % 2 = 0 ∧ 2 * a ≤ Q ∧ 2 * b ≤ Q ∧ 2 * c ≤ Q ∧ 2 ≤ Q ∨ 2 * a % 2 = 1 ∧ 2 * a / 2 < Q ∨ 2 * b % 2 = 1 ∧ 2 * b / 2 < Q ∨ 2 * c % 2 = 1 ∧ 2 * c / 2 < Q)
    --> ⊢ |∑ k ∈ Ico Q N, tm (2 * a) (2 * b) (2 * c) z y k| ≤ aeps (2 * a) (2 * b) (2 * c) Q * (z ^ Q * y ^ (2 * a))
    refine (abs_sum_le_sum_abs _ _).trans ((sum_le_sum fun q hq => tmle ha hb hc h2 (mem_Ico.1 hq).1 z0 zy y1).trans ?_)
    --> ⊢ ∑ i ∈ Ico Q N, cb (a + b + c) a * cb (a + b + c) b * cb (a + b + c) c / (4 * ↑Q ^ (2 * (a + b + c))) * (z ^ Q * y ^ (2 * a)) * (↑i ^ 2)⁻¹ ≤ …
    have s : ∑ q ∈ Ico Q N, ((q:ℝ)^2)⁻¹ ≤ (Q-1:ℝ)⁻¹ := by
      rw [show Ico Q N = Ioc (Q-1) (N-1) by ext; simp; /-> ⊢ Q ≤ a✝ ∧ a✝ < N ↔ Q - 1 < a✝ ∧ a✝ ≤ N - 1 -/ omega]
      --> ⊢ ∑ q ∈ Ioc (Q - 1) (N - 1), (↑q ^ 2)⁻¹ ≤ (↑Q - 1)⁻¹
      refine (sum_Ioc_inv_sq_le_sub (by omega) (by omega)).trans ?_
      --> ⊢ (↑(Q - 1))⁻¹ - (↑(N - 1))⁻¹ ≤ (↑Q - 1)⁻¹
      rw [Nat.cast_sub (by omega)]; /-> ⊢ (↑Q - ↑1)⁻¹ - (↑(N - 1))⁻¹ ≤ (↑Q - 1)⁻¹ -/ simp
    have := cbp (a+b+c) a; have := cbp (a+b+c) b; have := cbp (a+b+c) c
    --> this✝¹ : 0 ≤ cb (a + b + c) a;  this✝ : 0 ≤ cb (a + b + c) b;  this : 0 ≤ cb (a + b + c) c
    rw [← mul_sum]; refine (mul_le_mul_of_nonneg_left s (by positivity)).trans_eq ?_
    --> ⊢ … * (↑Q - 1)⁻¹ = …
    simp [aeps,← div_div]; /-> ⊢ … / 4 / ↑Q ^ (2 * (a + b + c)) * (z ^ Q * y ^ (2 * a)) * (↑Q - 1)⁻¹ = cb (a + b + c) a * cb (a + b + c) b * cb (a + b + c) c / 4 / ↑Q ^ (2 * (a + b + c)) / (↑Q - 1) * (z ^ Q * y ^ (2 * a)) -/ ring
  --> k : l % 2 = 1 ∧ l / 2 < Q ∨ m % 2 = 1 ∧ m / 2 < Q ∨ n % 2 = 1 ∧ n / 2 < Q
  · rw [sum_eq_zero]
    --> ⊢ |0| ≤ aeps l m n Q * (z ^ Q * y ^ l)
    · simp only [aeps]; rw [if_neg (by omega)]; /-> ⊢ |0| ≤ 0 * (z ^ Q * y ^ l) -/ simp
    --> ⊢ ∀ x ∈ Ico Q N, tm l m n z y x = 0
    · intro q hq; have := (mem_Ico.1 hq).1
      --> q : ℕ;  hq : q ∈ Ico Q N;  this : Q ≤ q  ⊢ tm l m n z y q = 0
      rcases k with k|k|k <;> simp [tm,gamz _ _ q k.1 (by omega)]
end Br
end
end

-- Module Rad
section
noncomputable section
namespace Br
open QM Numerics Finset Real Filter Topology
set_option maxHeartbeats 1000000
def Mu (A C : ℝ) (n a : ℕ) := ∫ z in (0:ℝ)..1, z^a/(A*z+C)^n
section
variable {A C : ℝ} (hA : 0 < A) (hC : 0 < C)
include hA hC
lemma Lp {z : ℝ} (h : z ∈ Set.uIcc (0:ℝ) 1) : 0 < A*z+C := by
  rw [Set.uIcc_of_le zero_le_one] at h; have := h.1; /-> h : z ∈ Set.Icc 0 1;  this : 0 ≤ z -/ positivity
lemma iL {f : ℝ → ℝ} (hf : Continuous f) (n : ℕ) : IntervalIntegrable (fun z => f z/(A*z+C)^n) volume 0 1 :=
  (hf.continuousOn.div (by fun_prop) fun _ h => (pow_pos (Lp hA hC h) n).ne').intervalIntegrable
lemma pwi_eq (j n) : pwi A C j n = ∫ z in (0:ℝ)..1, (A*z+C)^j/(A*z+C)^n := by
  have S : 0 < A+C := by positivity
  have z : (0:ℝ) ∉ Set.uIcc C (A+C) := Set.notMem_uIcc_of_lt hC S
  rw [intervalIntegral.integral_congr (g := fun z => (A*z+C)^((j:ℤ)-n)) fun z h => by simp [zpow_sub₀ (Lp hA hC h).ne'], intervalIntegral.integral_comp_mul_add (fun x => x^((j:ℤ)-n)) hA.ne', pwi]
  --> ⊢ (if j + 1 = n then (log (A + C) - log C) / A else ((A + C) ^ (j + 1) / (A + C) ^ n - C ^ (j + 1) / C ^ n) / (A * (↑j + 1 - ↑n))) = A⁻¹ • ∫ (x : ℝ) in A * 0 + C..A * 1 + C, x ^ (↑j - ↑n)
  simp only [mul_zero,zero_add,mul_one,smul_eq_mul]
  --> ⊢ … = A⁻¹ * ∫ (x : ℝ) in C..A + C, x ^ (↑j - ↑n)
  split_ifs with h
  --> h : j + 1 = n  ⊢ (log (A + C) - log C) / A = A⁻¹ * ∫ (x : ℝ) in C..A + C, x ^ (↑j - ↑n)
  · rw [show (j:ℤ)-n = -1 by omega]; simp only [zpow_neg_one]; rw [integral_inv z,log_div S.ne' hC.ne']; /-> ⊢ (log (A + C) - log C) / A = A⁻¹ * (log (A + C) - log C) -/ ring
  --> h : ¬j + 1 = n
  --> ⊢ ((A + C) ^ (j + 1) / (A + C) ^ n - C ^ (j + 1) / C ^ n) / (A * (↑j + 1 - ↑n)) = A⁻¹ * ∫ (x : ℝ) in C..A + C, x ^ (↑j - ↑n)
  · rw [integral_zpow (.inr ⟨by omega,z⟩), show (j:ℤ)-n+1 = (j+1:ℕ)-n by omega,zpow_sub₀ S.ne',zpow_sub₀ hC.ne']
    --> ⊢ … = A⁻¹ * (((A + C) ^ ↑(j + 1) / (A + C) ^ ↑n - C ^ ↑(j + 1) / C ^ ↑n) / (↑(↑j - ↑n) + 1))
    simp only [zpow_natCast,← div_div]; push_cast; /-> ⊢ … / A / (↑j + 1 - ↑n) = A⁻¹ * (((A + C) ^ (j + 1) / (A + C) ^ n - C ^ (j + 1) / C ^ n) / (↑j - ↑n + 1)) -/ ring
lemma Mu_ex (n a) : Mu A C n a = ∑ j ∈ range (a+1), a.choose j*(-C)^(a-j)/A^a*pwi A C j n := by
  simp only [pwi_eq hA hC,← intervalIntegral.integral_const_mul]
  --> ⊢ Mu A C n a = ∑ x ∈ range (a + 1), ∫ (x_1 : ℝ) in 0..1, ↑(a.choose x) * (-C) ^ (a - x) / A ^ a * ((A * x_1 + C) ^ x / (A * x_1 + C) ^ n)
  rw [← intervalIntegral.integral_finsetSum fun j _ => (iL hA hC (by fun_prop) n).const_mul _,Mu]
  --> ⊢ ∫ (z : ℝ) in 0..1, z ^ a / (A * z + C) ^ n = ∫ (x : ℝ) in 0..1, ∑ i ∈ range (a + 1), ↑(a.choose i) * (-C) ^ (a - i) / A ^ a * ((A * x + C) ^ i / (A * x + C) ^ n)
  congr 1; ext z
  --> z : ℝ  ⊢ z ^ a / (A * z + C) ^ n = ∑ i ∈ range (a + 1), … * ((A * z + C) ^ i / (A * z + C) ^ n)
  rw [show z^a = ((A*z+C)+ -C)^a/A^a by simp [mul_pow,hA.ne'],add_pow,sum_div,sum_div]
  --> ⊢ ∑ i ∈ range (a + 1), (A * z + C) ^ i * (-C) ^ (a - i) * ↑(a.choose i) / A ^ a / (A * z + C) ^ n = …
  exact sum_congr rfl fun _ _ => by ring
lemma Mu_rec (n a : ℕ) : A*(a+2-n)*Mu A C n (a+1)+C*(a+1)*Mu A C n a = (A+C)/(A+C)^n := by
  have i (a c) := (iL hA hC (continuous_pow a) n).const_mul c
  --> i : ∀ (a : ℕ) (c : ℝ), IntervalIntegrable (fun x => c * (x ^ a / (A * x + C) ^ n)) volume 0 1
  simp only [Mu,← intervalIntegral.integral_const_mul]
  --> ⊢ (∫ (x : ℝ) in 0..1, A * (↑a + 2 - ↑n) * (x ^ (a + 1) / (A * x + C) ^ n)) + ∫ (x : ℝ) in 0..1, C * (↑a + 1) * (x ^ a / (A * x + C) ^ n) = (A + C) / (A + C) ^ n
  rw [← intervalIntegral.integral_add (i _ _) (i _ _), intervalIntegral.integral_eq_sub_of_hasDerivAt (f := fun z => z^(a+1)*(A*z+C)/(A*z+C)^n) _ ((i _ _).add (i _ _))]
  --> ⊢ 1 ^ (a + 1) * (A * 1 + C) / (A * 1 + C) ^ n - 0 ^ (a + 1) * (A * 0 + C) / (A * 0 + C) ^ n = (A + C) / (A + C) ^ n
  · simp
  --> ⊢ ∀ x ∈ Set.uIcc 0 1, HasDerivAt (fun z => z ^ (a + 1) * (A * z + C) / (A * z + C) ^ n) (… + …) x
  intro z h; have p := Lp hA hC h
  --> z : ℝ;  h : z ∈ Set.uIcc 0 1;  p : 0 < A * z + C
  --> ⊢ HasDerivAt … (A * (↑a + 2 - ↑n) * (z ^ (a + 1) / (A * z + C) ^ n) + C * (↑a + 1) * (z ^ a / (A * z + C) ^ n)) z
  have d := ((hasDerivAt_id' z).const_mul A).add_const C
  --> d : HasDerivAt (fun x => A * x + C) (A * 1) z
  refine (((hasDerivAt_pow _ z).fun_mul d).fun_div (d.fun_pow n) (pow_pos p n).ne').congr_deriv ?_
  --> ⊢ ((↑(a + 1) * z ^ (a + 1 - 1) * (A * z + C) + z ^ (a + 1) * (A * 1)) * (A * z + C) ^ n - z ^ (a + 1) * (A * z + C) * (↑n * (A * z + C) ^ (n - 1) * (A * 1))) / ((A * z + C) ^ n) ^ 2 = … + …
  rcases n with _|n <;> simp
  --> i : ∀ (a : ℕ) (c : ℝ), IntervalIntegrable (fun x => c * (x ^ a / (A * x + C) ^ 0)) volume 0 1
  --> ⊢ (↑a + 1) * z ^ a * (A * z + C) + z ^ (a + 1) * A = A * (↑a + 2) * z ^ (a + 1) + C * (↑a + 1) * z ^ a
  · ring
  --> i : ∀ (a : ℕ) (c : ℝ), IntervalIntegrable (fun x => c * (x ^ a / (A * x + C) ^ (n + 1))) volume 0 1
  --> ⊢ (((↑a + 1) * z ^ a * (A * z + C) + z ^ (a + 1) * A) * (A * z + C) ^ (n + 1) - z ^ (a + 1) * (A * z + C) * ((↑n + 1) * (A * z + C) ^ n * A)) / ((A * z + C) ^ (n + 1)) ^ 2 = A * (↑a + 2 - (↑n + 1)) * (z ^ (a + 1) / (A * z + C) ^ (n + 1)) + C * (↑a + 1) * (z ^ a / (A * z + C) ^ (n + 1))
  · obtain ⟨L,rfl⟩ : ∃ L, C = L-A*z := ⟨A*z+C,by ring⟩
    --> ⊢ (((↑a + 1) * z ^ a * (A * z + (L - A * z)) + z ^ (a + 1) * A) * (A * z + (L - A * z)) ^ (n + 1) - z ^ (a + 1) * (A * z + (L - A * z)) * ((↑n + 1) * (A * z + (L - A * z)) ^ n * A)) / ((A * z + (L - A * z)) ^ (n + 1)) ^ 2 = A * (↑a + 2 - (↑n + 1)) * (z ^ (a + 1) / (A * z + (L - A * z)) ^ (n + 1)) + (L - A * z) * (↑a + 1) * (z ^ a / (A * z + (L - A * z)) ^ (n + 1))
    simp only [add_sub_cancel] at p ⊢; field_simp; /-> p : 0 < L  ⊢ ((↑a + 1) * z ^ a * L + z ^ (a + 1) * A) * L ^ (n + 1) - L * z ^ (a + 1) * A * (↑n + 1) * L ^ n = L ^ (n + 1) * (z ^ (a + 1) * A * (↑a + 2 - (↑n + 1)) + (↑a + 1) * z ^ a * (L - A * z)) -/ ring
lemma Mu_cl (n a) : max 0 (min (1/C^n) (Mu A C n a)) = Mu A C n a := by
  rw [min_eq_right,max_eq_right]
  --> ⊢ 0 ≤ Mu A C n a
  · exact intervalIntegral.integral_nonneg zero_le_one fun z h => by have := h.1; /-> z : ℝ;  h : z ∈ Set.Icc 0 1;  this : 0 ≤ z  ⊢ 0 ≤ z ^ a / (A * z + C) ^ n -/ positivity
  --> ⊢ Mu A C n a ≤ 1 / C ^ n
  · refine (intervalIntegral.integral_mono_on (g := fun _ => 1/C^n) zero_le_one (iL hA hC (continuous_pow a) n) (by simp) fun z h => ?_).trans (by simp)
    --> z : ℝ;  h : z ∈ Set.Icc 0 1  ⊢ z ^ a / (A * z + C) ^ n ≤ 1 / C ^ n
    gcongr
    --> ⊢ z ^ a ≤ 1
    exacts [pow_le_one₀ h.1 h.2, by nlinarith [h.1]]
end
def hh (m : ℕ) (z : ℝ) := if m = 0 then (1-z)⁻¹ else z
def Ev (f : ℝ → ℝ) (v : ℝ) := IntegrableOn f (Set.Ioo 0 1) ∧ ∫ z in Set.Ioo 0 1, f z = v
lemma Ev.of {f} (h : IntervalIntegrable f volume 0 1) : Ev f (∫ z in (0:ℝ)..1, f z) :=
  ⟨h.1.mono_set Set.Ioo_subset_Ioc_self, by rw [intervalIntegral.integral_of_le zero_le_one,integral_Ioc_eq_integral_Ioo]⟩
lemma Ev.sub {f g v w} (h : Ev f v) (k : Ev g w) : Ev (fun z => f z-g z) (v-w) := ⟨h.1.sub k.1, by rw [integral_sub h.1 k.1,h.2,k.2]⟩
lemma Ev.add {f g v w} (h : Ev f v) (k : Ev g w) : Ev (fun z => f z+g z) (v+w) := ⟨h.1.add k.1, by rw [integral_add h.1 k.1,h.2,k.2]⟩
lemma Ev.mul {f v} (h : Ev f v) (c) : Ev (fun z => c*f z) (c*v) := ⟨h.1.const_mul c, by rw [integral_const_mul,h.2]⟩
lemma Ev.cg {f g v} (h : Ev f v) (e : ∀ z, 0 < z → z < 1 → f z = g z) : Ev g v :=
  ⟨h.1.congr_fun (fun z k => e z k.1 k.2) measurableSet_Ioo, by rw [← h.2]; /-> ⊢ ∫ (z : ℝ) in Set.Ioo 0 1, g z = ∫ (z : ℝ) in Set.Ioo 0 1, f z -/ exact (setIntegral_congr_fun measurableSet_Ioo fun z k => e z k.1 k.2).symm⟩
lemma nu_eq {g k} (hA : 0 < ra g k) (hC : 0 < rc g k) (m a) : Ev (fun z => hh m z*(z^a/(ra g k*z+rc g k)^gn g-1/(ra g k+rc g k)^gn g)) (nu m g k a) := by
  have f (a) : muf g k a = Mu (ra g k) (rc g k) (gn g) a := by
    induction a with
    --> ⊢ muf g k 0 = Mu (ra g k) (rc g k) (gn g) 0
    | zero => rw [muf,if_pos (by omega),mue,Mu_ex hA hC]
    | succ a ih =>
      --> ih : muf g k a = Mu (ra g k) (rc g k) (gn g) a
      --> ⊢ muf g k (a + 1) = Mu (ra g k) (rc g k) (gn g) (a + 1)
      rw [muf]; split_ifs with h
      --> h : a + 1 ≤ gn g  ⊢ mue g k (a + 1) = Mu (ra g k) (rc g k) (gn g) (a + 1)
      · rw [mue,Mu_ex hA hC]
      --> h : ¬a + 1 ≤ gn g
      --> ⊢ max 0 (min (1 / rc g k ^ gn g) ((rs g k - rc g k * ↑(a + 1) * muf g k (a + 1 - 1)) / (ra g k * (↑(a + 1) + 1 - ↑(gn g))))) = Mu (ra g k) (rc g k) (gn g) (a + 1)
      have : (gn g:ℝ) < (a+1:ℕ) := mod_cast not_le.1 h
      rw [← Mu_cl hA hC]; congr 2
      --> ⊢ … / (ra g k * (↑(a + 1) + 1 - ↑(gn g))) = Mu (ra g k) (rc g k) (gn g) (a + 1)
      rw [div_eq_iff (mul_pos hA (by linarith)).ne',rs,Nat.add_sub_cancel,ih,← Mu_rec hA hC _ a]; push_cast; /-> ⊢ ra g k * (↑a + 2 - ↑(gn g)) * Mu (ra g k) (rc g k) (gn g) (a + 1) + rc g k * (↑a + 1) * Mu (ra g k) (rc g k) (gn g) a - rc g k * (↑a + 1) * Mu (ra g k) (rc g k) (gn g) a = Mu (ra g k) (rc g k) (gn g) (a + 1) * (ra g k * (↑a + 1 + 1 - ↑(gn g))) -/ ring
  have b (h : ra g k < rc g k) (j) : j ≤ xmax → mub g k j = Mu (ra g k) (rc g k) (gn g) (xmax-j) := by
    induction j with
    --> ⊢ 0 ≤ xmax → mub g k 0 = Mu (ra g k) (rc g k) (gn g) (xmax - 0)
    | zero => rw [mub]; /-> ⊢ 0 ≤ xmax → (if 0 = 0 then muf g k xmax else if rc g k ≤ ra g k then 0 else (rs g k - ra g k * (↑(xmax - 0) + 2 - ↑(gn g)) * mub g k (0 - 1)) / (rc g k * (↑(xmax - 0) + 1))) = … -/ simp [f]
    | succ j ih =>
      --> ih : j ≤ xmax → mub g k j = Mu (ra g k) (rc g k) (gn g) (xmax - j)
      --> ⊢ j + 1 ≤ xmax → mub g k (j + 1) = Mu (ra g k) (rc g k) (gn g) (xmax - (j + 1))
      intro _; rw [mub,if_neg (by omega),if_neg h.not_ge,Nat.add_sub_cancel,ih (by omega),div_eq_iff (by positivity),rs,← Mu_rec hA hC _ (xmax-(j+1)),show xmax-(j+1)+1=xmax-j by omega]; /-> a✝ : j + 1 ≤ xmax  ⊢ ra g k * (↑(xmax - (j + 1)) + 2 - ↑(gn g)) * Mu (ra g k) (rc g k) (gn g) (xmax - j) + rc g k * (↑(xmax - (j + 1)) + 1) * … - ra g k * (↑(xmax - (j + 1)) + 2 - ↑(gn g)) * Mu (ra g k) (rc g k) (gn g) (xmax - j) = Mu (ra g k) (rc g k) (gn g) (xmax - (j + 1)) * (rc g k * (↑(xmax - (j + 1)) + 1)) -/ ring
  have M (a) : Ev (fun z => z^a/(ra g k*z+rc g k)^gn g) (mu g k a) := by
    convert Ev.of (iL hA hC (continuous_pow a) (gn g))
    --> ⊢ mu g k a = ∫ (z : ℝ) in 0..1, z ^ a / (ra g k * z + rc g k) ^ gn g
    rw [mu]; split_ifs with h
    --> h : ra g k < rc g k ∧ a ≤ xmax
    --> ⊢ mub g k (xmax - a) = ∫ (z : ℝ) in 0..1, z ^ a / (ra g k * z + rc g k) ^ gn g
    · rw [b h.1 _ (by omega),Nat.sub_sub_self h.2]; /-> ⊢ Mu (ra g k) (rc g k) (gn g) a = ∫ (z : ℝ) in 0..1, z ^ a / (ra g k * z + rc g k) ^ gn g -/ rfl
    --> h : ¬(ra g k < rc g k ∧ a ≤ xmax)
    --> ⊢ muf g k a = ∫ (z : ℝ) in 0..1, z ^ a / (ra g k * z + rc g k) ^ gn g
    · exact f a
  unfold nu hh; split_ifs
  --> h✝ : m = 0
  --> ⊢ Ev (fun z => (1 - z)⁻¹ * (z ^ a / (ra g k * z + rc g k) ^ gn g - 1 / (ra g k + rc g k) ^ gn g)) (nuz g k a)
  · induction a with
    | zero =>
      --> ⊢ Ev (fun z => (1 - z)⁻¹ * (z ^ 0 / (ra g k * z + rc g k) ^ gn g - 1 / (ra g k + rc g k) ^ gn g)) (nuz g k 0)
      rw [nuz,if_pos rfl]; simp only [pwi_eq hA hC]
      --> ⊢ Ev … (∑ x ∈ range (gn g), ra g k * (ra g k + rc g k) ^ x / (ra g k + rc g k) ^ gn g * ∫ (z : ℝ) in 0..1, (ra g k * z + rc g k) ^ 0 / (ra g k * z + rc g k) ^ (x + 1))
      generalize ra g k = A at hA; generalize rc g k = C at hC; generalize gn g = n
      --> A : ℝ;  hA : 0 < A;  C : ℝ;  hC : 0 < C;  n : ℕ
      --> ⊢ Ev (fun z => (1 - z)⁻¹ * (z ^ 0 / (A * z + C) ^ n - 1 / (A + C) ^ n)) (∑ x ∈ range n, A * (A + C) ^ x / (A + C) ^ n * ∫ (z : ℝ) in 0..1, (A * z + C) ^ 0 / (A * z + C) ^ (x + 1))
      have this (r : ℕ) : Ev (fun z => (1-z)⁻¹*((A+C)^r/(A*z+C)^r-1)/(A+C)^n) (∑ j ∈ range r, A*(A+C)^j/(A+C)^n*∫ z in (0:ℝ)..1, (A*z+C)^0/(A*z+C)^(j+1)) := by
        induction r with
        --> ⊢ Ev (fun z => (1 - z)⁻¹ * ((A + C) ^ 0 / (A * z + C) ^ 0 - 1) / (A + C) ^ n) (∑ j ∈ range 0, …)
        | zero => simp [Ev]
        | succ r ih =>
          --> ih : Ev (fun z => (1 - z)⁻¹ * ((A + C) ^ r / (A * z + C) ^ r - 1) / (A + C) ^ n) (∑ j ∈ range r, A * (A + C) ^ j / (A + C) ^ n * ∫ (z : ℝ) in 0..1, (A * z + C) ^ 0 / (A * z + C) ^ (j + 1))
          --> ⊢ Ev (fun z => (1 - z)⁻¹ * ((A + C) ^ (r + 1) / (A * z + C) ^ (r + 1) - 1) / (A + C) ^ n) (∑ j ∈ range (r + 1), …)
          rw [sum_range_succ]; refine (ih.add ((Ev.of (iL hA hC (by fun_prop) _)).mul _)).cg fun z _ h => ?_
          --> z : ℝ;  x✝ : 0 < z;  h : z < 1
          --> ⊢ (1 - z)⁻¹ * ((A + C) ^ r / (A * z + C) ^ r - 1) / (A + C) ^ n + A * (A + C) ^ r / (A + C) ^ n * ((A * z + C) ^ 0 / (A * z + C) ^ (r + 1)) = …
          have := sub_pos.2 h; simp only [pow_succ]; field_simp; /-> this : 0 < 1 - z  ⊢ (z * A + C) * ((A + C) ^ r - (z * A + C) ^ r) + (1 - z) * A * (A + C) ^ r = (A + C) * (A + C) ^ r - (z * A + C) * (z * A + C) ^ r -/ ring
      exact (this n).cg fun z _ h => by field_simp
    | succ a ih =>
      --> ih : Ev (fun z => (1 - z)⁻¹ * (z ^ a / (ra g k * z + rc g k) ^ gn g - 1 / (ra g k + rc g k) ^ gn g)) (nuz g k a)
      --> ⊢ Ev (fun z => (1 - z)⁻¹ * (z ^ (a + 1) / (ra g k * z + rc g k) ^ gn g - 1 / (ra g k + rc g k) ^ gn g)) (nuz g k (a + 1))
      rw [nuz,if_neg (by omega),Nat.add_sub_cancel]; refine (ih.sub (M a)).cg fun z _ h => ?_
      --> z : ℝ;  x✝ : 0 < z;  h : z < 1
      --> ⊢ (1 - z)⁻¹ * (z ^ a / (ra g k * z + rc g k) ^ gn g - 1 / (ra g k + rc g k) ^ gn g) - z ^ a / (ra g k * z + rc g k) ^ gn g = …
      have := sub_pos.2 h; field_simp; /-> this : 0 < 1 - z  ⊢ z ^ a * (ra g k + rc g k) ^ gn g - (z * ra g k + rc g k) ^ gn g - (1 - z) * z ^ a * (ra g k + rc g k) ^ gn g = (ra g k + rc g k) ^ gn g * z ^ (a + 1) - (z * ra g k + rc g k) ^ gn g -/ ring
  --> h✝ : ¬m = 0  ⊢ Ev (fun z => z * …) (mu g k (a + 1) - 1 / (ra g k + rc g k) ^ gn g / 2)
  · have : Ev (fun z => z) 2⁻¹ := by simpa using Ev.of (continuous_id'.intervalIntegrable 0 1)
    exact ((M _).sub (this.mul _)).cg fun z _ _ => by ring
def Tri : Set (ℝ×ℝ) := {p | 0 < p.1 ∧ p.1 < p.2 ∧ p.2 < 1}
lemma mTri : MeasurableSet Tri := by unfold Tri; measurability
@[fun_prop] lemma mhh (m) : Measurable (hh m) := by unfold hh; /-> ⊢ Measurable fun z => if m = 0 then (1 - z)⁻¹ else z -/ split_ifs <;> fun_prop
lemma hhp (m) {z} (a : 0 < z) (b : z < 1) : 0 < hh m z := by unfold hh; /-> ⊢ 0 < if m = 0 then (1 - z)⁻¹ else z -/ split_ifs <;> simp [*]
lemma triS (F : ℝ×ℝ → ℝ) (z) : (fun y => Tri.indicator F (z,y)) = if z ∈ Set.Ioo 0 1 then (Set.Ioo z 1).indicator fun y => F (z,y) else fun _ => 0 := by
  ext y; /-> y : ℝ  ⊢ Tri.indicator F (z, y) = (if z ∈ Set.Ioo 0 1 then (Set.Ioo z 1).indicator fun y => F (z, y) else fun x => 0) y -/ split_ifs <;> simp only [Set.indicator,Tri,Set.mem_Ioo,Set.mem_setOf_eq] at * <;> grind
lemma triI (F : ℝ×ℝ → ℝ) (z) : ∫ y, Tri.indicator F (z,y) = (Set.Ioo 0 1).indicator (fun z => ∫ y in Set.Ioo z 1, F (z,y)) z := by
  rw [triS]; split_ifs with h
  --> h : z ∈ Set.Ioo 0 1  ⊢ integral volume ((Set.Ioo z 1).indicator fun y => F (z, y)) = …
  · rw [Set.indicator_of_mem h,integral_indicator measurableSet_Ioo]
  --> h : z ∉ Set.Ioo 0 1
  --> ⊢ ∫ (x : ℝ), 0 = (Set.Ioo 0 1).indicator (fun z => ∫ (y : ℝ) in Set.Ioo z 1, F (z, y)) z
  · rw [Set.indicator_of_notMem h]; /-> ⊢ ∫ (x : ℝ), 0 = 0 -/ simp
lemma ihh (m) : IntegrableOn (fun p : ℝ×ℝ => hh m p.1) Tri := by
  rw [← integrable_indicator_iff mTri,Measure.volume_eq_prod,integrable_prod_iff (Measurable.indicator (by fun_prop) mTri).aestronglyMeasurable]
  --> ⊢ (∀ᵐ (x : ℝ), Integrable (fun y => Tri.indicator (fun p => hh m p.1) (x, y)) volume) ∧ Integrable (fun x => ∫ (y : ℝ), ‖Tri.indicator (fun p => hh m p.1) (x, y)‖ ∂volume) volume
  refine ⟨.of_forall fun z => ?_,?_⟩
  --> z : ℝ  ⊢ Integrable (fun y => Tri.indicator (fun p => hh m p.1) (z, y)) volume
  · rw [triS]; /-> ⊢ Integrable (if z ∈ Set.Ioo 0 1 then (Set.Ioo z 1).indicator fun y => hh m (z, y).1 else fun x => 0) volume -/ split_ifs <;> simp [integrable_indicator_iff]
  --> ⊢ Integrable (fun x => ∫ (y : ℝ), ‖Tri.indicator (fun p => hh m p.1) (x, y)‖ ∂volume) volume
  simp only [norm_indicator_eq_indicator_norm,triI]
  --> ⊢ Integrable (fun x => (Set.Ioo 0 1).indicator (fun z => ∫ (y : ℝ) in Set.Ioo z 1, ‖hh m z‖) x) volume
  rw [integrable_indicator_iff measurableSet_Ioo]; simp
  --> ⊢ IntegrableOn (fun z => max (1 - z) 0 * |hh m z|) (Set.Ioo 0 1) volume
  refine Integrable.of_bound (Measurable.aestronglyMeasurable (by fun_prop)) 1 (ae_restrict_of_forall_mem measurableSet_Ioo fun z ⟨a,b⟩ => ?_)
  --> z : ℝ;  x✝ : z ∈ Set.Ioo 0 1;  a : 0 < z;  b : z < 1  ⊢ ‖max (1 - z) 0 * |hh m z|‖ ≤ 1
  have := sub_pos.2 b
  --> this : 0 < 1 - z
  rw [max_eq_left this.le,norm_of_nonneg (by positivity),abs_of_pos (hhp m a b),hh]; split_ifs
  --> h✝ : m = 0  ⊢ (1 - z) * (1 - z)⁻¹ ≤ 1
  exacts [mul_inv_le_one,by nlinarith]
def LL (α : Fin 3 → ℝ) (p : ℝ×ℝ) := α 0*p.1+α 1*p.2+α 2
section
variable {α : Fin 3 → ℝ} (hα : ∀ i, 0 < α i)
include hα
lemma LLp {z y} (a : 0 ≤ z) (b : 0 ≤ y) : 0 < LL α (z,y) := by
  have := hα 0; have := hα 1; have := hα 2; dsimp [LL]; /-> this✝¹ : 0 < α 0;  this✝ : 0 < α 1;  this : 0 < α 2  ⊢ 0 < α 0 * z + α 1 * y + α 2 -/ positivity
lemma LLt {p} (h : p ∈ Tri) : 0 < LL α p := LLp hα h.1.le (h.1.trans h.2.1).le
lemma iTri {F f : ℝ×ℝ → ℝ} (hF : IntegrableOn F Tri) (hf : Continuous f) (n : ℕ) : IntegrableOn (fun p => F p*(f p/LL α p^n)) Tri :=
  hF.mul_continuousOn_of_subset (K := Set.Icc (0:ℝ×ℝ) 1) (hf.continuousOn.div (by unfold LL; fun_prop) fun p h => (pow_pos (LLp hα (Prod.le_def.1 h.1).1 (Prod.le_def.1 h.1).2) n).ne') mTri isCompact_Icc fun p h => ⟨⟨h.1.le,(h.1.trans h.2.1).le⟩,(h.2.1.trans h.2.2).le,h.2.2.le⟩
def VV (m : ℕ) (α : Fin 3 → ℝ) (n b a : ℕ) := ∫ p in Tri, hh m p.1*(p.1^a*p.2^b/LL α p^n)
lemma iV (m n b a : ℕ) : IntegrableOn (fun p : ℝ×ℝ => hh m p.1*(p.1^a*p.2^b/LL α p^n)) Tri := iTri hα (ihh m) (by fun_prop) n
lemma V3 (m n b a b' a' b'' a'' : ℕ) (x y z : ℝ) : x*VV m α n b a+y*VV m α n b' a'+z*VV m α n b'' a'' = ∫ p in Tri, hh m p.1*((x*(p.1^a*p.2^b)+y*(p.1^a'*p.2^b')+z*(p.1^a''*p.2^b''))/LL α p^n) := by
  have i (b a c) := (iV hα m n b a).const_mul c
  --> i : ∀ (b a : ℕ) (c : ℝ), Integrable (fun x => c * (hh m x.1 * (x.1 ^ a * x.2 ^ b / LL α x ^ n))) (volume.restrict Tri)
  simp only [VV,← integral_const_mul]
  --> ⊢ ((∫ (a_1 : ℝ × ℝ) in Tri, x * (hh m a_1.1 * (a_1.1 ^ a * a_1.2 ^ b / LL α a_1 ^ n))) + ∫ (a : ℝ × ℝ) in Tri, y * (hh m a.1 * (a.1 ^ a' * a.2 ^ b' / LL α a ^ n))) + ∫ (a : ℝ × ℝ) in Tri, z * (hh m a.1 * (a.1 ^ a'' * a.2 ^ b'' / LL α a ^ n)) = …
  rw [← integral_add (i ..) (i ..),← integral_add ((i ..).fun_add (i ..)) (i ..)]; congr 1; ext; /-> x✝ : ℝ × ℝ  ⊢ x * (hh m x✝.1 * (x✝.1 ^ a * x✝.2 ^ b / LL α x✝ ^ n)) + y * (hh m x✝.1 * (x✝.1 ^ a' * x✝.2 ^ b' / LL α x✝ ^ n)) + z * (hh m x✝.1 * (x✝.1 ^ a'' * x✝.2 ^ b'' / LL α x✝ ^ n)) = hh m x✝.1 * ((x * (x✝.1 ^ a * x✝.2 ^ b) + y * (x✝.1 ^ a' * x✝.2 ^ b') + z * (x✝.1 ^ a'' * x✝.2 ^ b'')) / LL α x✝ ^ n) -/ ring
lemma VE (m n b a) : α 0*VV m α (n+1) b (a+1)+α 1*VV m α (n+1) (b+1) a+α 2*VV m α (n+1) b a = VV m α n b a := by
  rw [V3 hα]; refine setIntegral_congr_fun mTri fun p h => ?_
  --> p : ℝ × ℝ;  h : p ∈ Tri
  --> ⊢ hh m p.1 * ((α 0 * (p.1 ^ (a + 1) * p.2 ^ b) + α 1 * (p.1 ^ a * p.2 ^ (b + 1)) + α 2 * (p.1 ^ a * p.2 ^ b)) / LL α p ^ (n + 1)) = hh m p.1 * (p.1 ^ a * p.2 ^ b / LL α p ^ n)
  have := LLt hα h; simp only [pow_succ]; field_simp; /-> this : 0 < LL α p  ⊢ hh m p.1 * p.1 ^ a * p.2 ^ b * (α 0 * p.1 + α 1 * p.2 + α 2) = hh m p.1 * p.1 ^ a * p.2 ^ b * LL α p -/ rw [LL]
lemma VR (m n b a : ℕ) (hb : b < n) {S v w : ℝ} (h1 : Ev (fun z => hh m z*(z^(a+b)/LL α (z,z)^n-S)) v) (h2 : Ev (fun z => hh m z*(z^a/LL α (z,1)^n-S)) w) :
    (b*(α 0*VV m α (n+1) (b-1) (a+1)+α 2*VV m α (n+1) (b-1) a)+v-w)/((n-b:ℕ)*α 1) = VV m α (n+1) b a := by
  have : b*α 0*VV m α (n+1) (b-1) (a+1)+b*α 2*VV m α (n+1) (b-1) a+(b-n)*α 1*VV m α (n+1) b a = w-v := by
    rw [V3 hα,← (h2.sub h1).2,← integral_indicator mTri,Measure.volume_eq_prod,integral_prod _ ((integrable_indicator_iff mTri).2 (iTri hα (ihh m) (by fun_prop) _))]
    --> ⊢ ∫ (x : ℝ) (y : ℝ), Tri.indicator (fun p => hh m p.1 * ((↑b * α 0 * (p.1 ^ (a + 1) * p.2 ^ (b - 1)) + ↑b * α 2 * (p.1 ^ a * p.2 ^ (b - 1)) + (↑b - ↑n) * α 1 * (p.1 ^ a * p.2 ^ b)) / LL α p ^ (n + 1))) (x, y) = ∫ (z : ℝ) in Set.Ioo 0 1, (fun z => hh m z * (z ^ a / LL α (z, 1) ^ n - S) - hh m z * (z ^ (a + b) / LL α (z, z) ^ n - S)) z
    simp only [triI]; rw [integral_indicator measurableSet_Ioo]
    --> ⊢ ∫ (x : ℝ) in Set.Ioo 0 1, ∫ (y : ℝ) in Set.Ioo x 1, hh m x * ((↑b * α 0 * (x ^ (a + 1) * y ^ (b - 1)) + ↑b * α 2 * (x ^ a * y ^ (b - 1)) + (↑b - ↑n) * α 1 * (x ^ a * y ^ b)) / LL α (x, y) ^ (n + 1)) = ∫ (z : ℝ) in Set.Ioo 0 1, …
    refine setIntegral_congr_fun measurableSet_Ioo fun z h => ?_
    --> z : ℝ;  h : z ∈ Set.Ioo 0 1
    --> ⊢ ∫ (y : ℝ) in Set.Ioo z 1, hh m z * ((↑b * α 0 * (z ^ (a + 1) * y ^ (b - 1)) + ↑b * α 2 * (z ^ a * y ^ (b - 1)) + (↑b - ↑n) * α 1 * (z ^ a * y ^ b)) / LL α (z, y) ^ (n + 1)) = …
    have P (y) (k : y ∈ Set.uIcc z 1) : 0 < LL α (z,y) := by rw [Set.uIcc_of_le h.2.le] at k; /-> k : y ∈ Set.Icc z 1 -/ exact LLp hα h.1.le (h.1.le.trans k.1)
    rw [integral_const_mul,← integral_Ioc_eq_integral_Ioo,← intervalIntegral.integral_of_le h.2.le,intervalIntegral.integral_eq_sub_of_hasDerivAt (f := fun y => z^a*y^b/LL α (z,y)^n)]
    --> ⊢ hh m z * (z ^ a * 1 ^ b / LL α (z, 1) ^ n - z ^ a * z ^ b / LL α (z, z) ^ n) = …
    · ring
    --> ⊢ ∀ x ∈ Set.uIcc z 1, HasDerivAt (fun y => z ^ a * y ^ b / LL α (z, y) ^ n) ((↑b * α 0 * (z ^ (a + 1) * x ^ (b - 1)) + ↑b * α 2 * (z ^ a * x ^ (b - 1)) + (↑b - ↑n) * α 1 * (z ^ a * x ^ b)) / LL α (z, x) ^ (n + 1)) x
    · intro y k; have p := P y k
      --> y : ℝ;  k : y ∈ Set.uIcc z 1;  p : 0 < LL α (z, y)
      --> ⊢ HasDerivAt … ((↑b * α 0 * (z ^ (a + 1) * y ^ (b - 1)) + ↑b * α 2 * (z ^ a * y ^ (b - 1)) + (↑b - ↑n) * α 1 * (z ^ a * y ^ b)) / LL α (z, y) ^ (n + 1)) y
      have d : HasDerivAt (fun y => LL α (z,y)) (α 1*1) y := (((hasDerivAt_id' y).const_mul _).const_add (α 0*z)).add_const _
      refine (((hasDerivAt_pow b y).const_mul _).fun_div (d.fun_pow n) (pow_pos p n).ne').congr_deriv ?_
      --> ⊢ (z ^ a * (↑b * y ^ (b - 1)) * LL α (z, y) ^ n - z ^ a * y ^ b * (↑n * LL α (z, y) ^ (n - 1) * (α 1 * 1))) / (LL α (z, y) ^ n) ^ 2 = … / LL α (z, y) ^ (n + 1)
      obtain ⟨n,rfl⟩ : ∃ r, n=r+1 := ⟨n-1,by omega⟩
      --> ⊢ (z ^ a * (↑b * y ^ (b - 1)) * LL α (z, y) ^ (n + 1) - z ^ a * y ^ b * (↑(n + 1) * LL α (z, y) ^ (n + 1 - 1) * (α 1 * 1))) / (LL α (z, y) ^ (n + 1)) ^ 2 = (… + (↑b - ↑(n + 1)) * α 1 * (z ^ a * y ^ b)) / LL α (z, y) ^ (n + 1 + 1)
      rw [show α 2 = LL α (z,y)-α 0*z-α 1*y by simp only [LL]; /-> ⊢ α 2 = α 0 * z + α 1 * y + α 2 - α 0 * z - α 1 * y -/ ring]
      --> ⊢ … = (… + ↑b * (LL α (z, y) - α 0 * z - α 1 * y) * (z ^ a * y ^ (b - 1)) + …) / LL α (z, y) ^ (n + 1 + 1)
      rcases b with _|b <;> simp <;> field_simp <;> ring
    --> ⊢ IntervalIntegrable (fun x => (↑b * α 0 * (z ^ (a + 1) * x ^ (b - 1)) + ↑b * α 2 * (z ^ a * x ^ (b - 1)) + (↑b - ↑n) * α 1 * (z ^ a * x ^ b)) / LL α (z, x) ^ (n + 1)) volume z 1
    · exact (ContinuousOn.div (by fun_prop) (by unfold LL; fun_prop) fun y k => (pow_pos (P y k) _).ne').intervalIntegrable
  rw [div_eq_iff (mul_pos (by norm_cast; omega) (hα 1)).ne',Nat.cast_sub hb.le]; /-> ⊢ … - w = VV m α (n + 1) b a * ((↑n - ↑b) * α 1) -/ linear_combination this
end
end Br
end
end

-- Module Polar
section
noncomputable section
namespace Br
open QM Numerics Finset Real Filter Topology
set_option maxHeartbeats 1000000
def Od (a b c : ℝ) := 0 < a ∧ a < b ∧ b < c
open Classical in
def rw' (m : ℕ) (a b c : ℝ) := if Od a b c then c^(4*m)/c*(b/c)*hh m (a/c)/(a*b*c)^2 else 0
def om (m : ℕ) (x : C3) := rw' m ‖x 0‖ ‖x 1‖ ‖x 2‖/∏ i, ds x i
lemma rw_nn (m a b c) : 0 ≤ rw' m a b c := by
  unfold rw'; split_ifs with h
  --> h : Od a b c  ⊢ 0 ≤ c ^ (4 * m) / c * (b / c) * hh m (a / c) / (a * b * c) ^ 2
  · obtain ⟨p,q,r⟩ := h; have b0 := p.trans q; have c0 := b0.trans r
    --> p : 0 < a;  q : a < b;  r : b < c;  b0 : 0 < b;  c0 : 0 < c
    have := hhp m (div_pos p c0) ((div_lt_one c0).2 (q.trans r)); /-> this : 0 < hh m (a / c) -/ positivity
  --> h : ¬Od a b c  ⊢ 0 ≤ 0
  · rfl
lemma om_nn (m x) : 0 ≤ om m x := div_nonneg (rw_nn ..) (by unfold ds; /-> ⊢ 0 ≤ ∏ i, ‖dv x i‖ -/ positivity)
@[fun_prop] lemma mom (m) : Measurable (om m) := by
  unfold om rw'
  --> ⊢ Measurable fun x => (if Od ‖x 0‖ ‖x 1‖ ‖x 2‖ then ‖x 2‖ ^ (4 * m) / ‖x 2‖ * (‖x 1‖ / ‖x 2‖) * hh m (‖x 0‖ / ‖x 2‖) / (‖x 0‖ * ‖x 1‖ * ‖x 2‖) ^ 2 else 0) / ∏ i, ds x i
  refine Measurable.div (Measurable.ite ?_ (by fun_prop) (by fun_prop)) (by fun_prop)
  --> ⊢ MeasurableSet {a | Od ‖a 0‖ ‖a 1‖ ‖a 2‖}
  unfold Od; /-> ⊢ MeasurableSet {a | 0 < ‖a 0‖ ∧ ‖a 0‖ < ‖a 1‖ ∧ ‖a 1‖ < ‖a 2‖} -/ measurability
lemma lin3 {F : C3 → ENNReal} (h : Measurable F) : ∫⁻ x, F x = ∫⁻ a, ∫⁻ b, ∫⁻ c, F ![a,b,c] := by
  rw [volume_pi,lintegral_eq_lmarginal_univ 0,show (univ : Finset (Fin 3)) = {0,1,2} by decide,lmarginal_insert _ h (by decide)]
  --> ⊢ ∫⁻ (xᵢ : Space), (∫⋯∫⁻_{1, 2}, F ∂fun x => volume) (Function.update 0 0 xᵢ) ∂volume = …
  congr 1; ext a; rw [lmarginal_insert _ h (by decide)]; congr 1; ext b; rw [lmarginal_singleton]
  --> a b : Space
  --> ⊢ (fun x => ∫⁻ (xᵢ : Space), F (Function.update x 2 xᵢ) ∂volume) (Function.update (Function.update 0 0 a) 1 b) = ∫⁻ (c : Space), F ![a, b, c]
  refine lintegral_congr fun c => ?_; congr 1; funext i; /-> c : Space;  i : Fin 3  ⊢ Function.update (Function.update (Function.update 0 0 a) 1 b) 2 c i = ![a, b, c] i -/ fin_cases i <;> rfl
def SL (F : C3 → ENNReal) (r s t : ℝ) := ∫⁻ a, ∫⁻ b, ∫⁻ c, F ![r•a,s•b,t•c] ∂solidAngle ∂solidAngle ∂solidAngle
def jr (r : ℝ) := ENNReal.ofReal (max r 0^2)
@[fun_prop] lemma mjr : Measurable jr := by unfold jr; /-> ⊢ Measurable fun r => ENNReal.ofReal (max r 0 ^ 2) -/ fun_prop
lemma pol1 {F : Space → ENNReal} (h : Measurable F) : ∫⁻ x, F x = ∫⁻ r, jr r*∫⁻ a, F (r•a) ∂solidAngle := by
  rw [Sphere.lintegral_polar h,← lintegral_indicator measurableSet_Ioi]; congr 1; ext r
  --> r : ℝ
  --> ⊢ (Set.Ioi 0).indicator (fun r => ENNReal.ofReal (r ^ 2) * ∫⁻ (ω : Space), F (r • ω) ∂solidAngle) r = …
  rcases lt_or_ge 0 r with k|k
  --> k : 0 < r
  · simp [jr,k,k.le]
  --> k : r ≤ 0
  · simp [jr,k]
lemma cmul {X} [MeasurableSpace X] (μ : Measure X) (r) (f : X → ENNReal) : ∫⁻ x, jr r*f x ∂μ = jr r*∫⁻ x, f x ∂μ := lintegral_const_mul' _ _ ENNReal.ofReal_ne_top
lemma sw1 (F : Space → ℝ → ENNReal) (h : Measurable fun p : Space×ℝ => F p.1 p.2) : ∫⁻ a, (∫⁻ r, jr r*F a r) ∂solidAngle = ∫⁻ r, jr r*∫⁻ a, F a r ∂solidAngle := by
  rw [lintegral_lintegral_swap (by exact ((mjr.comp measurable_snd).mul h).aemeasurable)]; /-> ⊢ ∫⁻ (y : ℝ), ∫⁻ (x : Space), jr y * F x y ∂solidAngle = ∫⁻ (r : ℝ), jr r * ∫⁻ (a : Space), F a r ∂solidAngle -/ simp only [cmul]
lemma mvec {X} [MeasurableSpace X] {f g h : X → Space} (a : Measurable f) (b : Measurable g) (c : Measurable h) : Measurable fun x => ![f x,g x,h x] :=
  measurable_pi_lambda _ fun i => by fin_cases i <;> assumption
lemma pol3 {F : C3 → ENNReal} (h : Measurable F) : ∫⁻ x, F x = ∫⁻ r, ∫⁻ s, ∫⁻ t, jr r*(jr s*(jr t*SL F r s t)) := by
  obtain ⟨G,hG,e⟩ : ∃ G : Space×Space×Space → ENNReal, Measurable G ∧ ∀ a b c, F ![a,b,c] = G (a,b,c) := ⟨fun p => F ![p.1,p.2.1,p.2.2],h.comp (mvec (by fun_prop) (by fun_prop) (by fun_prop)),fun _ _ _ => rfl⟩
  rw [lin3 h]; simp only [SL,e,cmul]
  --> ⊢ ∫⁻ (a : Space) (b : Space) (c : Space), G (a, b, c) = ∫⁻ (r : ℝ), jr r * ∫⁻ (x : ℝ), jr x * ∫⁻ (x_1 : ℝ), jr x_1 * ∫⁻ (a : Space), ∫⁻ (b : Space), ∫⁻ (c : Space), G (r • a, x • b, x_1 • c) ∂solidAngle ∂solidAngle ∂solidAngle
  rw [pol1 (by fun_prop)]; congr 1; ext r; congr 1
  --> r : ℝ  ⊢ ∫⁻ (a : Space), ∫⁻ (b : Space) (c : Space), G (r • a, b, c) ∂solidAngle = …
  rw [lintegral_congr fun a => pol1 (by fun_prop),sw1 _ (by fun_prop)]; congr 1; ext s; congr 1
  --> s : ℝ
  --> ⊢ ∫⁻ (a : Space), ∫⁻ (a_1 : Space), ∫⁻ (c : Space), G (r • a, s • a_1, c) ∂solidAngle ∂solidAngle = ∫⁻ (x : ℝ), jr x * ∫⁻ (a : Space), ∫⁻ (b : Space), ∫⁻ (c : Space), G (r • a, s • b, x • c) ∂solidAngle ∂solidAngle ∂solidAngle
  rw [← sw1 _ (by fun_prop)]; congr 1; ext a
  --> a : Space
  --> ⊢ … = ∫⁻ (r_1 : ℝ), jr r_1 * ∫⁻ (b : Space), ∫⁻ (c : Space), G (r • a, s • b, r_1 • c) ∂solidAngle ∂solidAngle
  rw [← sw1 _ (by fun_prop)]; congr 1; ext b
  --> b : Space  ⊢ ∫⁻ (c : Space), G (r • a, s • b, c) = ∫⁻ (r_1 : ℝ), jr r_1 * …
  exact pol1 (by fun_prop)
lemma scl {t : ℝ} (h : 0 < t) {F : ℝ → ENNReal} (m : Measurable F) : ∫⁻ r, F r = ∫⁻ z, .ofReal t*F (t*z) := by
  conv_lhs => rw [← Real.smul_map_volume_mul_left h.ne']
  --> ⊢ ∫⁻ (r : ℝ), F r ∂ENNReal.ofReal |t| • Measure.map (fun x => t * x) volume = …
  rw [lintegral_smul_measure,lintegral_map m (by fun_prop),abs_of_pos h,lintegral_const_mul _ (by fun_prop)]; /-> ⊢ ENNReal.ofReal t • ∫⁻ (a : ℝ), F (t * a) = ENNReal.ofReal t * ∫⁻ (a : ℝ), F (t * a) -/ rfl
lemma rad3 {G : ℝ×ℝ×ℝ → ENNReal} (m : Measurable G) (z : ∀ r s t, ¬Od r s t → G (r,s,t) = 0) : ∫⁻ r, ∫⁻ s, ∫⁻ t, G (r,s,t) = ∫⁻ p in Tri, ∫⁻ t in Set.Ioi 0, .ofReal t*(.ofReal t*G (t*p.1,t*p.2,t)) := by
  rw [lintegral_lintegral (by fun_prop),lintegral_lintegral_swap (by fun_prop)]; symm
  --> ⊢ … = ∫⁻ (y : ℝ), ∫⁻ (x : ℝ × ℝ), G (x.1, x.2, y) ∂volume.prod volume
  rw [lintegral_lintegral_swap (by fun_prop),← lintegral_indicator measurableSet_Ioi]; congr 1; ext t
  --> t : ℝ
  --> ⊢ (Set.Ioi 0).indicator (fun y => ∫⁻ (x : ℝ × ℝ) in Tri, ENNReal.ofReal y * (ENNReal.ofReal y * G (y * x.1, y * x.2, y))) t = ∫⁻ (x : ℝ × ℝ), G (x.1, x.2, t) ∂volume.prod volume
  by_cases h : 0 < t
  --> h : 0 < t
  · rw [Set.indicator_of_mem (Set.mem_Ioi.2 h),setLIntegral_eq_of_support_subset,Measure.volume_eq_prod,lintegral_prod _ (by fun_prop),lintegral_prod _ (by fun_prop)]
    --> ⊢ ∫⁻ (x : ℝ) (y : ℝ), ENNReal.ofReal t * (ENNReal.ofReal t * G (t * (x, y).1, t * (x, y).2, t)) = ∫⁻ (x : ℝ) (y : ℝ), G ((x, y).1, (x, y).2, t)
    · symm; rw [scl h (by fun_prop)]; congr 1; ext r; /-> r : ℝ  ⊢ ENNReal.ofReal t * ∫⁻ (y : ℝ), G ((t * r, y).1, (t * r, y).2, t) = ∫⁻ (y : ℝ), ENNReal.ofReal t * (ENNReal.ofReal t * G (t * (r, y).1, t * (r, y).2, t)) -/ rw [scl h (by fun_prop),← lintegral_const_mul _ (by fun_prop)]
    --> ⊢ (Function.support fun x => ENNReal.ofReal t * (ENNReal.ofReal t * G (t * x.1, t * x.2, t))) ⊆ Tri
    · intro p hp; by_contra k; apply hp; dsimp only; rw [z]; /-> p : ℝ × ℝ;  hp : p ∈ Function.support fun x => ENNReal.ofReal t * (ENNReal.ofReal t * G (t * x.1, t * x.2, t));  k : p ∉ Tri  ⊢ ENNReal.ofReal t * (ENNReal.ofReal t * 0) = 0 -/ simp
      --> p : ℝ × ℝ
      --> hp : p ∈ Function.support fun x => ENNReal.ofReal t * (ENNReal.ofReal t * G (t * x.1, t * x.2, t))
      --> k : p ∉ Tri  ⊢ ¬Od (t * p.1) (t * p.2) t
      rintro ⟨a,b,c⟩; /-> a : 0 < t * p.1;  b : t * p.1 < t * p.2;  c : t * p.2 < t  ⊢ False -/ exact k ⟨by nlinarith,by nlinarith,by nlinarith⟩
  --> h : ¬0 < t
  · simp [h,fun r s => z r s t fun k => h (k.1.trans (k.2.1.trans k.2.2))]
lemma Knn (l x t) : 0 ≤ Kf l x t := by unfold Kf; /-> ⊢ 0 ≤ √(1 - 2 * x * t + x ^ 2) ^ l / √(1 - 2 * x * t + x ^ 2) -/ positivity
lemma AAnn {p} (h : p ∈ Tri) (l m n) : 0 ≤ AA l m n p.1 p.2 := by
  rw [AA,(tmsum h.1 h.2.1 h.2.2 l m n).tsum_eq]
  --> ⊢ 0 ≤ p.2 ^ l / (4 * π) ^ 3 * SI fun a => SI fun b => SI fun c => Kf l (p.1 / p.2) (inner ℝ a b) * (Kf m p.1 (inner ℝ a c) * Kf n p.2 (inner ℝ b c))
  have := h.1.trans h.2.1
  --> this : 0 < p.2
  exact mul_nonneg (by positivity) (integral_nonneg fun _ => integral_nonneg fun _ => integral_nonneg fun _ => by unfold Kf; /-> x✝² x✝¹ x✝ : Space  ⊢ 0 x✝ ≤ √(1 - 2 * (p.1 / p.2) * inner ℝ x✝² x✝¹ + (p.1 / p.2) ^ 2) ^ l / √(1 - 2 * (p.1 / p.2) * inner ℝ x✝² x✝¹ + (p.1 / p.2) ^ 2) * (√(1 - 2 * p.1 * inner ℝ x✝² x✝ + p.1 ^ 2) ^ m / √(1 - 2 * p.1 * inner ℝ x✝² x✝ + p.1 ^ 2) * (√(1 - 2 * p.2 * inner ℝ x✝¹ x✝ + p.2 ^ 2) ^ n / √(1 - 2 * p.2 * inner ℝ x✝¹ x✝ + p.2 ^ 2))) -/ positivity)
lemma sph3 {z y : ℝ} (z0 : 0 < z) (zy : z < y) (y1 : y < 1) (l m n) : ∫⁻ a, ∫⁻ b, ∫⁻ c, .ofReal (Kf l (z/y) (inner ℝ a b)*(Kf m z (inner ℝ a c)*Kf n y (inner ℝ b c))) ∂solidAngle ∂solidAngle ∂solidAngle = .ofReal ((4*π)^3/y^l*AA l m n z y) := by
  have y0 := z0.trans zy
  --> y0 : 0 < y
  rw [AA,(tmsum z0 zy y1 l m n).tsum_eq,← mul_assoc,show (4*π)^3/y^l*(y^l/(4*π)^3) = 1 by field_simp,one_mul]
  --> ⊢ … = ENNReal.ofReal (SI fun a => SI fun b => SI fun c => Kf l (z / y) (inner ℝ a b) * (Kf m z (inner ℝ a c) * Kf n y (inner ℝ b c)))
  let F (p : (Space×Space)×Space) := Kf l (z/y) (inner ℝ p.1.1 p.1.2)*(Kf m z (inner ℝ p.1.1 p.2)*Kf n y (inner ℝ p.1.2 p.2))
  have M : Measurable F := by unfold F Kf; /-> ⊢ Measurable fun p => √(1 - 2 * (z / y) * inner ℝ p.1.1 p.1.2 + (z / y) ^ 2) ^ l / √(1 - 2 * (z / y) * inner ℝ p.1.1 p.1.2 + (z / y) ^ 2) * (√(1 - 2 * z * inner ℝ p.1.1 p.2 + z ^ 2) ^ m / √(1 - 2 * z * inner ℝ p.1.1 p.2 + z ^ 2) * (√(1 - 2 * y * inner ℝ p.1.2 p.2 + y ^ 2) ^ n / √(1 - 2 * y * inner ℝ p.1.2 p.2 + y ^ 2))) -/ fun_prop
  have i : Integrable F ((solidAngle.prod solidAngle).prod solidAngle) := by
    have a : ∀ᵐ p ∂((solidAngle.prod solidAngle).prod solidAngle), (‖p.1.1‖=1 ∧ ‖p.1.2‖=1) ∧ ‖p.2‖=1 :=
      (Measure.quasiMeasurePreserving_fst.ae ((Measure.quasiMeasurePreserving_fst.ae Sphere.ae_norm).and (Measure.quasiMeasurePreserving_snd.ae Sphere.ae_norm))).and (Measure.quasiMeasurePreserving_snd.ae Sphere.ae_norm)
    exact .of_bound M.aestronglyMeasurable _ (a.mono fun p h => norm_mul_le_of_le ((exK (div_pos z0 y0).le ((div_lt_one y0).2 zy) l).le (inle h.1.1 h.1.2)) (norm_mul_le_of_le ((exK z0.le (zy.trans y1) m).le (inle h.1.1 h.2)) ((exK y0.le y1 n).le (inle h.1.2 h.2))))
  have := ofReal_integral_eq_lintegral_ofReal i (.of_forall fun _ => by dsimp [F,Kf]; /-> x✝ : (Space × Space) × Space  ⊢ 0 ≤ √(1 - 2 * (z / y) * inner ℝ x✝.1.1 x✝.1.2 + (z / y) ^ 2) ^ l / √(1 - 2 * (z / y) * inner ℝ x✝.1.1 x✝.1.2 + (z / y) ^ 2) * (√(1 - 2 * z * inner ℝ x✝.1.1 x✝.2 + z ^ 2) ^ m / √(1 - 2 * z * inner ℝ x✝.1.1 x✝.2 + z ^ 2) * (√(1 - 2 * y * inner ℝ x✝.1.2 x✝.2 + y ^ 2) ^ n / √(1 - 2 * y * inner ℝ x✝.1.2 x✝.2 + y ^ 2))) -/ positivity)
  --> this : ENNReal.ofReal (∫ (x : (Space × Space) × Space), F x ∂(solidAngle.prod solidAngle).prod solidAngle) = ∫⁻ (x : (Space × Space) × Space), ENNReal.ofReal (F x) ∂(solidAngle.prod solidAngle).prod solidAngle
  rw [integral_prod _ i,integral_prod _ i.integral_prod_left,lintegral_prod _ (by fun_prop),lintegral_prod _ (by fun_prop)] at this
  --> this : ENNReal.ofReal (∫ (x : Space), ∫ (y : Space), ∫ (y_1 : Space), F ((x, y), y_1) ∂solidAngle ∂solidAngle ∂solidAngle) = ∫⁻ (x : Space), ∫⁻ (y : Space), ∫⁻ (y_1 : Space), ENNReal.ofReal (F ((x, y), y_1)) ∂solidAngle ∂solidAngle ∂solidAngle
  exact this.symm
lemma nsub {a b : Space} (ha : ‖a‖=1) (hb : ‖b‖=1) {r s x : ℝ} (h : 0 < s) (e : r = s*x) : ‖r•a-s•b‖ = s*√(1-2*x*inner ℝ a b+x^2) := by
  rw [e,mul_smul,← smul_sub,norm_smul,norm_of_nonneg h.le,← sqrt_sq (norm_nonneg _),norm_sub_sq_real]
  --> ⊢ s * √(‖x • a‖ ^ 2 - 2 * inner ℝ (x • a) b + ‖b‖ ^ 2) = s * √(1 - 2 * x * inner ℝ a b + x ^ 2)
  simp only [norm_smul,ha,hb,real_inner_smul_left,mul_one,norm_eq_abs,sq_abs]; congr 2; /-> ⊢ x ^ 2 - 2 * (x * inner ℝ a b) + 1 ^ 2 = 1 - 2 * x * inner ℝ a b + x ^ 2 -/ ring
lemma SLc {f g : Space → Space → Space → ENNReal} (h : ∀ a b c, ‖a‖=1 → ‖b‖=1 → ‖c‖=1 → f a b c = g a b c) : ∫⁻ a, ∫⁻ b, ∫⁻ c, f a b c ∂solidAngle ∂solidAngle ∂solidAngle = ∫⁻ a, ∫⁻ b, ∫⁻ c, g a b c ∂solidAngle ∂solidAngle ∂solidAngle :=
  lintegral_congr_ae <| Sphere.ae_norm.mono fun a ha => lintegral_congr_ae <| Sphere.ae_norm.mono fun b hb => lintegral_congr_ae <| Sphere.ae_norm.mono fun c hc => h a b c ha hb hc
lemma nsm {a : Space} (ha : ‖a‖=1) {r : ℝ} (h : 0 < r) : ‖r•a‖ = r := by simp [norm_smul,ha,h.le]
lemma iAA (m : ℕ) (l k n) : IntegrableOn (fun p : ℝ×ℝ => hh m p.1*AA l k n p.1 p.2) Tri := by
  have cg (l) : ∀ q, Continuous fun X => gam X l q := by
    induction l using Nat.twoStepInduction with
    --> ⊢ ∀ (q : ℕ), Continuous fun X => gam X 0 q
    | zero => simp [gam0,continuous_const]
    --> ⊢ ∀ (q : ℕ), Continuous fun X => gam X 1 q
    | one => simp [gam1,continuous_const]
    --> a : ∀ (q : ℕ), Continuous fun X => gam X l q;  a✝ : ∀ (q : ℕ), Continuous fun X => gam X (l + 1) q
    --> ⊢ ∀ (q : ℕ), Continuous fun X => gam X (l + 2) q
    | more l a _ => intro q; simp only [gams]; /-> q : ℕ  ⊢ Continuous fun X => (1 + X) * gam X l q - 2 * ↑q / (2 * ↑q - 1) * gam X l (q - 1) - (2 * ↑q + 2) / (2 * ↑q + 3) * X * gam X l (q + 1) -/ fun_prop
  have M (q) : Measurable fun p : ℝ×ℝ => tm l k n p.1 p.2 q := by
    have a := (cg l q).measurable.comp (f := fun p : ℝ×ℝ => (p.1/p.2)^2) (by fun_prop)
    --> a : Measurable ((fun X => gam X l q) ∘ fun p => (p.1 / p.2) ^ 2)
    unfold tm; /-> ⊢ Measurable fun p => p.2 ^ l * (p.1 ^ (2 * q) * (gam ((p.1 / p.2) ^ 2) l q * gam (p.1 ^ 2) k q * gam (p.2 ^ 2) n q) / (2 * ↑q + 1) ^ 2) -/ exact Measurable.mul (by fun_prop) ((Measurable.mul (by fun_prop) ((a.mul ((cg k q).measurable.comp (f := fun p : ℝ×ℝ => p.1^2) (by fun_prop))).mul ((cg n q).measurable.comp (f := fun p : ℝ×ℝ => p.2^2) (by fun_prop)))).div_const _)
  have B (l) : ∃ C, 0 ≤ C ∧ ∀ q, ∀ X : ℝ, |X| ≤ 1 → |gam X l q| ≤ C := by
    induction l using Nat.twoStepInduction with
    --> M : ∀ (q : ℕ), Measurable fun p => tm l k n p.1 p.2 q
    --> ⊢ ∃ C, 0 ≤ C ∧ ∀ (q : ℕ) (X : ℝ), |X| ≤ 1 → |gam X 0 q| ≤ C
    | zero => exact ⟨1,by simp [gam0]⟩
    --> M : ∀ (q : ℕ), Measurable fun p => tm l k n p.1 p.2 q
    --> ⊢ ∃ C, 0 ≤ C ∧ ∀ (q : ℕ) (X : ℝ), |X| ≤ 1 → |gam X 1 q| ≤ C
    | one => exact ⟨1,by simp,fun q _ _ => by rw [gam1]; /-> q : ℕ;  x✝¹ : ℝ;  x✝ : |x✝¹| ≤ 1  ⊢ |if q = 0 then 1 else 0| ≤ 1 -/ split_ifs <;> simp⟩
    | more l a _ =>
      --> a : ∃ C, 0 ≤ C ∧ ∀ (q : ℕ) (X : ℝ), |X| ≤ 1 → |gam X l q| ≤ C
      --> a✝ : ∃ C, 0 ≤ C ∧ ∀ (q : ℕ) (X : ℝ), |X| ≤ 1 → |gam X (l + 1) q| ≤ C
      --> ⊢ ∃ C, 0 ≤ C ∧ ∀ (q : ℕ) (X : ℝ), |X| ≤ 1 → |gam X (l + 2) q| ≤ C
      obtain ⟨C,_,h⟩ := a
      --> C : ℝ;  left✝ : 0 ≤ C;  h : ∀ (q : ℕ) (X : ℝ), |X| ≤ 1 → |gam X l q| ≤ C
      refine ⟨(1+1)*C+2*C+1*1*C,by positivity,fun q X x => ?_⟩
      --> q : ℕ;  X : ℝ;  x : |X| ≤ 1  ⊢ |gam X (l + 2) q| ≤ (1 + 1) * C + 2 * C + 1 * 1 * C
      rw [gams]; refine (abs_sub _ _).trans (add_le_add ((abs_sub _ _).trans (add_le_add ?_ ?_)) ?_) <;> simp only [abs_mul] <;> gcongr ?_*?_ <;> try exact h _ _ x
      --> ⊢ |1 + X| ≤ 1 + 1
      · grw [abs_add_le,x]; /-> ⊢ |1| + 1 ≤ 1 + 1 -/ simp
      --> ⊢ |2 * ↑q / (2 * ↑q - 1)| ≤ 2
      · rcases q with _|q
        --> ⊢ |2 * ↑0 / (2 * ↑0 - 1)| ≤ 2
        · simp
        --> ⊢ |2 * ↑(q + 1) / (2 * ↑(q + 1) - 1)| ≤ 2
        have := q.cast_nonneg (α:=ℝ); push_cast
        --> this : 0 ≤ ↑q  ⊢ |2 * (↑q + 1) / (2 * (↑q + 1) - 1)| ≤ 2
        rw [abs_of_nonneg (div_nonneg (by linarith) (by linarith)),div_le_iff₀] <;> linarith
      --> ⊢ |(2 * ↑q + 2) / (2 * ↑q + 3)| * |X| ≤ 1 * 1
      · gcongr; rw [abs_of_nonneg (by positivity),div_le_one (by positivity)]; /-> ⊢ 2 * ↑q + 2 ≤ 2 * ↑q + 3 -/ linarith
  choose C C0 B using B
  --> C : ℕ → ℝ;  C0 : ∀ (l : ℕ), 0 ≤ C l;  B : ∀ (l q : ℕ) (X : ℝ), |X| ≤ 1 → |gam X l q| ≤ C l
  have S : Summable fun q : ℕ => C l*C k*C n/(q+1)^2 := by
    simpa [div_eq_mul_inv] using ((summable_nat_add_iff 1).2 (summable_nat_pow_inv.2 one_lt_two)).mul_left (C l*C k*C n)
  refine (ihh m).mul_bdd (aestronglyMeasurable_of_tendsto_ae atTop (fun N => (Finset.measurable_sum (range N) fun q _ => M q).aestronglyMeasurable) (ae_restrict_of_forall_mem mTri fun p h => (tmsum h.1 h.2.1 h.2.2 l k n).summable.hasSum.tendsto_sum_nat)) (ae_restrict_of_forall_mem mTri fun p ⟨a,b,c⟩ => tsum_of_norm_bounded S.hasSum fun q => ?_)
  --> p : ℝ × ℝ;  x✝ : p ∈ Tri;  a : 0 < p.1;  b : p.1 < p.2;  c : p.2 < 1;  q : ℕ
  --> ⊢ ‖tm l k n p.1 p.2 q‖ ≤ C l * C k * C n / (↑q + 1) ^ 2
  have y0 := a.trans b
  --> y0 : 0 < p.2
  have P {x : ℝ} (a : 0 < x) (b : x < 1) (n : ℕ) : |x^n| ≤ 1 := by rw [abs_of_pos (pow_pos a n)]; /-> ⊢ x ^ n ≤ 1 -/ exact pow_le_one₀ a.le b.le
  have := C0 l; have := C0 k; have := C0 n
  --> this✝¹ : 0 ≤ C l;  this✝ : 0 ≤ C k;  this : 0 ≤ C n
  calc _ ≤ 1*(1*(C l*C k*C n)/(q+1)^2) := by
        simp only [tm,norm_eq_abs,abs_mul,abs_div,abs_sq]
        --> ⊢ |p.2 ^ l| * (|p.1 ^ (2 * q)| * (|gam ((p.1 / p.2) ^ 2) l q| * |gam (p.1 ^ 2) k q| * |gam (p.2 ^ 2) n q|) / (2 * ↑q + 1) ^ 2) ≤ …
        gcongr ?_*(?_*(?_*?_*?_)/?_^2)
        --> ⊢ |p.2 ^ l| ≤ 1
        exacts [P y0 c _,P a (b.trans c) _,B _ _ _ (P (div_pos a y0) ((div_lt_one y0).2 b) _),B _ _ _ (P a (b.trans c) _),B _ _ _ (P y0 c _),by linarith [q.cast_nonneg (α:=ℝ)]]
    _ = _ := by simp
def BB (m : ℕ) (α : Fin 3 → ℝ) (l : Fin 3 → ℕ) (n : ℕ) (f : ℝ×ℝ → ℝ) := ∫ p in Tri, hh m p.1*AA (l 2) (l 1) (l 0) p.1 p.2*(f p/LL α p^n)
lemma ordI {α : Fin 3 → ℝ} (hα : ∀ i, 0 < α i) (m n : ℕ) (e l : Fin 3 → ℕ) (hn : e 0+e 1+e 2+(l 0+l 1+l 2)+4*m = n+2) :
    Integrable (fun x => om m x*mon α e l x) ∧ ∫ x, om m x*mon α e l x = (4*π)^3*n.factorial*BB m α l (n+1) fun p => p.1^e 0*p.2^e 1 := by
  have nn (p) (h : p ∈ Tri) : 0 ≤ (4*π)^3*n.factorial*(hh m p.1*AA (l 2) (l 1) (l 0) p.1 p.2*(p.1^e 0*p.2^e 1/LL α p^(n+1))) := by
    have := hhp m h.1 (h.2.1.trans h.2.2); have := AAnn h (l 2) (l 1) (l 0); have := LLt hα h; have := h.1; have := h.1.trans h.2.1; /-> this✝³ : 0 < hh m p.1;  this✝² : 0 ≤ AA (l 2) (l 1) (l 0) p.1 p.2;  this✝¹ : 0 < LL α p;  this✝ : 0 < p.1;  this : 0 < p.2 -/ positivity
  have M : Measurable fun x => om m x*mon α e l x := by fun_prop
  have N : 0 ≤ᵐ[volume] fun x => om m x*mon α e l x := .of_forall fun x => mul_nonneg (om_nn ..) (mon_nn ..)
  suffices k : ∫⁻ x, .ofReal (om m x*mon α e l x) = .ofReal ((4*π)^3*n.factorial*BB m α l (n+1) fun p => p.1^e 0*p.2^e 1) by
    --> k : ∫⁻ (x : C3), ENNReal.ofReal (om m x * mon α e l x) = ENNReal.ofReal ((4 * π) ^ 3 * ↑n.factorial * BB m α l (n + 1) fun p => p.1 ^ e 0 * p.2 ^ e 1)
    refine ⟨⟨M.aestronglyMeasurable,(hasFiniteIntegral_iff_ofReal N).2 (k ▸ ENNReal.ofReal_lt_top)⟩,?_⟩
    --> ⊢ ∫ (x : C3), om m x * mon α e l x = (4 * π) ^ 3 * ↑n.factorial * BB m α l (n + 1) fun p => p.1 ^ e 0 * p.2 ^ e 1
    rw [integral_eq_lintegral_of_nonneg_ae N M.aestronglyMeasurable,k,ENNReal.toReal_ofReal]
    --> ⊢ 0 ≤ (4 * π) ^ 3 * ↑n.factorial * BB m α l (n + 1) fun p => p.1 ^ e 0 * p.2 ^ e 1
    rw [BB,← integral_const_mul]; /-> ⊢ 0 ≤ ∫ (a : ℝ × ℝ) in Tri, (4 * π) ^ 3 * ↑n.factorial * (hh m a.1 * AA (l 2) (l 1) (l 0) a.1 a.2 * (a.1 ^ e 0 * a.2 ^ e 1 / LL α a ^ (n + 1))) -/ exact setIntegral_nonneg mTri nn
  rw [pol3 M.ennreal_ofReal,BB,← integral_const_mul,ofReal_integral_eq_lintegral_ofReal ((iTri hα (iAA ..) (by fun_prop) _).const_mul _) (ae_restrict_of_forall_mem mTri nn)]
  --> ⊢ ∫⁻ (r : ℝ) (s : ℝ) (t : ℝ), jr r * (jr s * (jr t * SL (fun x => …) r s t)) = ∫⁻ (x : ℝ × ℝ) in Tri, ENNReal.ofReal ((4 * π) ^ 3 * ↑n.factorial * (hh m x.1 * AA (l 2) (l 1) (l 0) x.1 x.2 * (x.1 ^ e 0 * x.2 ^ e 1 / LL α x ^ (n + 1))))
  have ms : Measurable fun p : ℝ×ℝ×ℝ => SL (fun x => .ofReal (om m x*mon α e l x)) p.1 p.2.1 p.2.2 := by
    unfold SL; iterate 3 apply Measurable.lintegral_prod_right
    --> ⊢ Measurable (Function.uncurry fun x y => … ![x.1.1.1 • x.1.2, x.1.1.2.1 • x.2, x.1.1.2.2 • y])
    exact M.ennreal_ofReal.comp (mvec (by fun_prop) (by fun_prop) (by fun_prop))
  refine (rad3 (G := fun p => jr p.1*(jr p.2.1*(jr p.2.2*SL _ p.1 p.2.1 p.2.2))) (.mul (by fun_prop) (.mul (by fun_prop) (.mul (by fun_prop) ms))) fun r s t h => ?_).trans (setLIntegral_congr_fun mTri ?_)
  --> r s t : ℝ;  h : ¬Od r s t
  --> ⊢ jr (r, s, t).1 * (jr (r, s, t).2.1 * (jr (r, s, t).2.2 * SL … (r, s, t).1 (r, s, t).2.1 (r, s, t).2.2)) = 0
  · rcases le_or_gt r 0 with a|a; /-> a : r ≤ 0 -/ · simp [jr,a]
    --> a : 0 < r
    rcases le_or_gt s 0 with b|b; /-> b : s ≤ 0 -/ · simp [jr,b]
    --> b : 0 < s
    rcases le_or_gt t 0 with c|c; /-> c : t ≤ 0 -/ · simp [jr,c]
    --> c : 0 < t
    dsimp only; rw [SL,SLc (g := fun _ _ _ => 0) fun _ _ _ u v w => by simp [om,nsm u a,nsm v b,nsm w c,rw',h]]; /-> ⊢ jr r * (jr s * (jr t * ∫⁻ (a : Space), ∫⁻ (b : Space), ∫⁻ (c : Space), 0 ∂solidAngle ∂solidAngle ∂solidAngle)) = 0 -/ simp
  --> ⊢ Set.EqOn (fun p => ∫⁻ (t : ℝ) in Set.Ioi 0, ENNReal.ofReal t * (ENNReal.ofReal t * (jr (t * p.1, t * p.2, t).1 * (jr (t * p.1, t * p.2, t).2.1 * (jr (t * p.1, t * p.2, t).2.2 * SL … (t * p.1, t * p.2, t).1 (t * p.1, t * p.2, t).2.1 (t * p.1, t * p.2, t).2.2))))) (fun x => …) Tri
  rintro ⟨z,y⟩ h
  --> z y : ℝ;  h : (z, y) ∈ Tri  ⊢ … (z, y) = … (z, y)
  have L := LLt hα h; have A0 := AAnn h (l 2) (l 1) (l 0)
  --> L : 0 < LL α (z, y);  A0 : 0 ≤ AA (l 2) (l 1) (l 0) (z, y).1 (z, y).2
  obtain ⟨z0,zy,y1⟩ := h; dsimp only at *
  --> A0 : 0 ≤ AA (l 2) (l 1) (l 0) z y;  z0 : 0 < z;  zy : z < y;  y1 : y < 1
  --> ⊢ ∫⁻ (t : ℝ) in Set.Ioi 0, ENNReal.ofReal t * (ENNReal.ofReal t * (jr (t * z) * (jr (t * y) * (jr t * SL … (t * z) (t * y) t)))) = ENNReal.ofReal ((4 * π) ^ 3 * ↑n.factorial * (hh m z * AA (l 2) (l 1) (l 0) z y * (z ^ e 0 * y ^ e 1 / LL α (z, y) ^ (n + 1))))
  have y0 := z0.trans zy; have h0 := hhp m z0 (zy.trans y1)
  --> y0 : 0 < y;  h0 : 0 < hh m z
  have g := (Evaluates.exp_moment n L).const_mul ((4*π)^3*hh m z*AA (l 2) (l 1) (l 0) z y*z^e 0*y^e 1)
  --> g : Evaluates (Set.Ioi 0) (fun x => (4 * π) ^ 3 * hh m z * AA (l 2) (l 1) (l 0) z y * z ^ e 0 * y ^ e 1 * (x ^ n * rexp (-LL α (z, y) * x))) ((4 * π) ^ 3 * hh m z * AA (l 2) (l 1) (l 0) z y * z ^ e 0 * y ^ e 1 * qm_exp_moment n (LL α (z, y)))
  have g' := ofReal_integral_eq_lintegral_ofReal g.1 (ae_restrict_of_forall_mem measurableSet_Ioi fun t (h : 0 < t) => by dsimp; /-> t : ℝ;  h : 0 < t  ⊢ 0 ≤ (4 * π) ^ 3 * hh m z * AA (l 2) (l 1) (l 0) z y * z ^ e 0 * y ^ e 1 * (t ^ n * rexp (-LL α (z, y) * t)) -/ positivity)
  --> g' : ENNReal.ofReal (∫ (x : ℝ) in Set.Ioi 0, (4 * π) ^ 3 * hh m z * AA (l 2) (l 1) (l 0) z y * z ^ e 0 * y ^ e 1 * (x ^ n * rexp (-LL α (z, y) * x))) = ∫⁻ (x : ℝ) in Set.Ioi 0, ENNReal.ofReal ((4 * π) ^ 3 * hh m z * AA (l 2) (l 1) (l 0) z y * z ^ e 0 * y ^ e 1 * (x ^ n * rexp (-LL α (z, y) * x)))
  rw [g.2] at g'
  --> g' : ENNReal.ofReal (… * qm_exp_moment n (LL α (z, y))) = …
  refine (setLIntegral_congr_fun measurableSet_Ioi fun t (t0 : 0 < t) => ?_).trans (g'.symm.trans (by rw [qm_exp_moment]; congr 1; /-> ⊢ (4 * π) ^ 3 * hh m z * AA (l 2) (l 1) (l 0) z y * z ^ e 0 * y ^ e 1 * (↑n.factorial / LL α (z, y) ^ (n + 1)) = (4 * π) ^ 3 * ↑n.factorial * … -/ ring))
  --> t : ℝ;  t0 : 0 < t
  --> ⊢ … = ENNReal.ofReal ((4 * π) ^ 3 * hh m z * AA (l 2) (l 1) (l 0) z y * z ^ e 0 * y ^ e 1 * (t ^ n * rexp (-LL α (z, y) * t)))
  have tz := mul_pos t0 z0; have ty := mul_pos t0 y0
  --> tz : 0 < t * z;  ty : 0 < t * y
  have o : Od (t*z) (t*y) t := ⟨tz,by gcongr,by nlinarith⟩
  rw [SL,SLc (g := fun a b c => .ofReal (t^(n+2)/t^10*hh m z*z^e 0*y^e 1*y^l 2/z^2/y^2*rexp (-LL α (z,y)*t))*.ofReal (Kf (l 2) (z/y) (inner ℝ a b)*(Kf (l 1) z (inner ℝ a c)*Kf (l 0) y (inner ℝ b c))))]
  --> ⊢ ENNReal.ofReal t * (ENNReal.ofReal t * (jr (t * z) * (jr (t * y) * (jr t * ∫⁻ (a : Space), ∫⁻ (b : Space), ∫⁻ (c : Space), ENNReal.ofReal (t ^ (n + 2) / t ^ 10 * hh m z * z ^ e 0 * y ^ e 1 * y ^ l 2 / z ^ 2 / y ^ 2 * rexp (-LL α (z, y) * t)) * ENNReal.ofReal (Kf (l 2) (z / y) (inner ℝ a b) * (Kf (l 1) z (inner ℝ a c) * Kf (l 0) y (inner ℝ b c))) ∂solidAngle ∂solidAngle ∂solidAngle)))) = …
  · simp only [lintegral_const_mul' _ _ ENNReal.ofReal_ne_top]
    --> ⊢ ENNReal.ofReal t * (ENNReal.ofReal t * (jr (t * z) * (jr (t * y) * (jr t * (… * ∫⁻ (a : Space), ∫⁻ (a_1 : Space), ∫⁻ (a_2 : Space), ENNReal.ofReal (Kf (l 2) (z / y) (inner ℝ a a_1) * (Kf (l 1) z (inner ℝ a a_2) * Kf (l 0) y (inner ℝ a_1 a_2))) ∂solidAngle ∂solidAngle ∂solidAngle))))) = …
    rw [sph3 z0 zy y1]; simp only [jr,max_eq_left t0.le,max_eq_left tz.le,max_eq_left ty.le]
    --> ⊢ ENNReal.ofReal t * (ENNReal.ofReal t * (ENNReal.ofReal ((t * z) ^ 2) * (ENNReal.ofReal ((t * y) ^ 2) * (ENNReal.ofReal (t ^ 2) * (… * ENNReal.ofReal ((4 * π) ^ 3 / y ^ l 2 * AA (l 2) (l 1) (l 0) z y)))))) = …
    simp (disch := positivity) only [← ENNReal.ofReal_mul]
    --> ⊢ ENNReal.ofReal (t * (t * ((t * z) ^ 2 * ((t * y) ^ 2 * (t ^ 2 * (… * rexp (-LL α (z, y) * t) * …)))))) = …
    congr 1; field_simp; /-> ⊢ t ^ (n + 2) * AA (l 2) (l 1) (l 0) z y = t ^ 2 * AA (l 2) (l 1) (l 0) z y * t ^ n -/ ring
  --> ⊢ ∀ (a b c : Space), ‖a‖ = 1 → ‖b‖ = 1 → ‖c‖ = 1 → ENNReal.ofReal (om m ![(t * z) • a, (t * y) • b, t • c] * mon α e l ![(t * z) • a, (t * y) • b, t • c]) = ENNReal.ofReal (t ^ (n + 2) / t ^ 10 * hh m z * z ^ e 0 * y ^ e 1 * y ^ l 2 / z ^ 2 / y ^ 2 * rexp (-LL α (z, y) * t)) * ENNReal.ofReal (Kf (l 2) (z / y) (inner ℝ a b) * (Kf (l 1) z (inner ℝ a c) * Kf (l 0) y (inner ℝ b c)))
  intro a b c u v w
  --> a b c : Space;  u : ‖a‖ = 1;  v : ‖b‖ = 1;  w : ‖c‖ = 1
  rw [← ENNReal.ofReal_mul (by positivity),← hn,show -LL α (z,y)*t = -α 0*(t*z)+ -α 1*(t*y)+ -α 2*t by simp only [LL]; ring]; congr 1
  --> ⊢ … * … = t ^ (e 0 + e 1 + e 2 + (l 0 + l 1 + l 2) + 4 * m) / t ^ 10 * hh m z * z ^ e 0 * y ^ e 1 * y ^ l 2 / z ^ 2 / y ^ 2 * rexp (-α 0 * (t * z) + -α 1 * (t * y) + -α 2 * t) * …
  simp only [om,mon,Fin.prod_univ_three,ds,dv,Matrix.cons_val,nsm u tz,nsm v ty,nsm w t0,(show rw' m (t*z) (t*y) t = _ from if_pos o),nsub u w t0 rfl,nsub v w t0 rfl,nsub u v ty (show t*z=t*y*(z/y) by field_simp),Kf,exp_add,mul_div_cancel_left₀ _ t0.ne']
  generalize √(1-2*y*_+_) = A; generalize √(1-2*z*_+_) = B; generalize √_ = C
  --> A B C : ℝ
  --> ⊢ t ^ (4 * m) / t * y * hh m z / (t * z * (t * y) * t) ^ 2 / (t * A * (t * B) * (t * y * C)) * ((t * z) ^ e 0 * (t * A) ^ l 0 * rexp (-α 0 * (t * z)) * ((t * y) ^ e 1 * (t * B) ^ l 1 * rexp (-α 1 * (t * y))) * (t ^ e 2 * (t * y * C) ^ l 2 * rexp (-α 2 * t))) = … * (rexp (-α 0 * (t * z)) * rexp (-α 1 * (t * y)) * rexp (-α 2 * t)) * (C ^ l 2 / C * (B ^ l 1 / B * (A ^ l 0 / A)))
  simp only [pow_add,mul_pow]; field_simp
def Om (m : ℕ) (x : C3) := ∑ σ : P3', om m (x∘σ)
def nU (m : ℕ) : Measure C3 := volume.withDensity fun x => .ofReal (Om m x)
lemma Om_nn (m x) : 0 ≤ Om m x := sum_nonneg fun _ _ => om_nn ..
@[fun_prop] lemma mOm (m) : Measurable (Om m) := Finset.measurable_sum _ fun σ _ => (mom m).comp (pe σ).measurable
lemma nU_eq (m) (f : C3 → ℝ) : ∫ x, f x ∂nU m = ∫ x, Om m x*f x := by
  rw [nU,integral_withDensity_eq_integral_toReal_smul (by fun_prop) (by simp)]; /-> ⊢ ∫ (x : C3), (ENNReal.ofReal (Om m x)).toReal • f x ∂volume = ∫ (x : C3), Om m x * f x -/ simp [Om_nn]
lemma nU_int (m) (f : C3 → ℝ) : Integrable f (nU m) ↔ Integrable fun x => Om m x*f x := by
  rw [nU,integrable_withDensity_iff_integrable_smul' (by fun_prop) (by simp)]; /-> ⊢ Integrable (fun x => (ENNReal.ofReal (Om m x)).toReal • f x) volume ↔ … -/ simp [Om_nn]
lemma monI {α : Fin 3 → ℝ} (hα : ∀ i, 0 < α i) (m n : ℕ) (e l : Fin 3 → ℕ) (hn : e 0+e 1+e 2+(l 0+l 1+l 2)+4*m = n+2) :
    Integrable (mon α e l) (nU m) ∧ ∫ x, mon α e l x ∂nU m = (4*π)^3*n.factorial*∑ σ : P3', BB m (α∘σ) (l∘σ) (n+1) fun p => p.1^e (σ 0)*p.2^e (σ 1) := by
  have k (σ : P3') := ordI (α := α∘σ) (fun i => hα _) m n (e∘σ) (l∘σ) (by simpa only [Function.comp,sum3] using hn)
  --> k : ∀ (σ : P3'), Integrable (fun x => om m x * mon (α ∘ ⇑σ) (e ∘ ⇑σ) (l ∘ ⇑σ) x) volume ∧ ∫ (x : C3), om m x * mon (α ∘ ⇑σ) (e ∘ ⇑σ) (l ∘ ⇑σ) x = (4 * π) ^ 3 * ↑n.factorial * BB m (α ∘ ⇑σ) (l ∘ ⇑σ) (n + 1) fun p => p.1 ^ (e ∘ ⇑σ) 0 * p.2 ^ (e ∘ ⇑σ) 1
  have i (σ : P3') : Integrable fun x => om m (x∘σ)*mon α e l x := by
    simp only [← mon_perm σ α e l]; /-> ⊢ Integrable (fun x => om m (x ∘ ⇑σ) * mon (α ∘ ⇑σ) (e ∘ ⇑σ) (l ∘ ⇑σ) (x ∘ ⇑σ)) volume -/ exact (pe_mp σ).integrable_comp_of_integrable (k σ).1
  rw [nU_int,nU_eq]; simp only [Om,sum_mul]
  --> ⊢ Integrable (fun x => ∑ i, om m (x ∘ ⇑i) * mon α e l x) volume ∧ ∫ (x : C3), ∑ i, om m (x ∘ ⇑i) * mon α e l x = …
  refine ⟨integrable_finsetSum _ fun σ _ => i σ,?_⟩
  --> ⊢ ∫ (x : C3), ∑ i, om m (x ∘ ⇑i) * mon α e l x = (4 * π) ^ 3 * ↑n.factorial * ∑ σ, BB m (α ∘ ⇑σ) (l ∘ ⇑σ) (n + 1) fun p => p.1 ^ e (σ 0) * p.2 ^ e (σ 1)
  rw [integral_finsetSum _ fun σ _ => i σ,mul_sum]; refine sum_congr rfl fun σ _ => ?_
  --> σ : P3';  x✝ : σ ∈ univ
  --> ⊢ ∫ (a : Fin 3 → Space), om m (a ∘ ⇑σ) * mon α e l a = (4 * π) ^ 3 * ↑n.factorial * …
  simp only [← mon_perm σ α e l]; /-> ⊢ ∫ (a : Fin 3 → Space), om m (a ∘ ⇑σ) * mon (α ∘ ⇑σ) (e ∘ ⇑σ) (l ∘ ⇑σ) (a ∘ ⇑σ) = … -/ exact (integral_relabel σ _).trans (k σ).2
lemma imon {α : Fin 3 → ℝ} (hα : ∀ i, 0 < α i) {m e l} (h : 2 ≤ e 0+e 1+e 2+(l 0+l 1+l 2)+4*m) : Integrable (mon α e l) (nU m) :=
  (monI hα m _ e l (Nat.sub_add_cancel h).symm).1
end Br
end
end

-- Module Wt
section
noncomputable section
namespace Br
open QM Numerics Finset Real Filter Topology
set_option maxHeartbeats 1000000
lemma Om_perm (m) (x : C3) (σ : P3') : Om m (x∘σ) = Om m x := Equiv.sum_comp (Equiv.mulLeft σ) fun τ : P3' => om m (x∘τ)
lemma nU_mp (m) (T : C3 ≃ᵐ C3) (h : MeasurePreserving T) (e : ∀ x, Om m (T x) = Om m x) : MeasurePreserving T (nU m) (nU m) := by
  refine ⟨T.measurable,Measure.ext fun s hs => ?_⟩
  --> s : Set C3;  hs : MeasurableSet s  ⊢ (Measure.map (⇑T) (nU m)) s = (nU m) s
  rw [T.map_apply,nU,withDensity_apply _ hs,withDensity_apply _ (T.measurable hs),← h.setLIntegral_comp_preimage hs (by fun_prop)]; /-> ⊢ ∫⁻ (a : C3) in ⇑T ⁻¹' s, ENNReal.ofReal (Om m a) ∂volume = ∫⁻ (a : C3) in ⇑T ⁻¹' s, ENNReal.ofReal (Om m (T a)) ∂volume -/ simp only [e]
lemma nU_pe (m σ) : MeasurePreserving (pe σ) (nU m) (nU m) := nU_mp m _ (pe_mp σ) fun x => Om_perm m x σ
lemma nU_perm (m) (σ : P3') (f : C3 → ℝ) : ∫ x, f (x∘σ) ∂nU m = ∫ x, f x ∂nU m := (nU_pe m σ).integral_comp' f
lemma ds_iso (Q : Space ≃ₗᵢ[ℝ] Space) (x : C3) (i) : ds (fun j => Q (x j)) i = ds x i := by simp [ds,dv,← map_sub]
lemma nU_iso (m) (Q : Space ≃ₗᵢ[ℝ] Space) (f : C3 → ℝ) : ∫ x, f (fun j => Q (x j)) ∂nU m = ∫ x, f x ∂nU m :=
  (nU_mp m (MeasurableEquiv.piCongrRight fun _ => Q.toMeasurableEquiv) (volume_preserving_pi fun _ => Q.measurePreserving) fun x => by
    --> ⊢ Om m ((MeasurableEquiv.piCongrRight fun x => Q.toMeasurableEquiv) x) = Om m x
    change Om m (fun j => Q (x j)) = _
    --> ⊢ (Om m fun j => Q (x j)) = Om m x
    simp [Om,om,ds_perm,ds_iso]).integral_comp' f
lemma aeOd : ∀ᵐ x : C3, ∃ σ : P3', Od ‖x (σ 0)‖ ‖x (σ 1)‖ ‖x (σ 2)‖ ∧ ∀ m, Om m x = om m (x∘σ) := by
  have k (i j : Fin 3) : ∀ᵐ x : C3, ‖x i‖ = ‖x j‖ → i = j := by
    by_cases h : i = j
    --> h : i = j
    · simp [h]
    --> h : ¬i = j
    have m : MeasurableSet {x : C3 | ‖x i‖ = ‖x j‖} := measurableSet_eq_fun (by fun_prop) (by fun_prop)
    simp only [h,ae_iff,imp_false,not_not]
    --> ⊢ volume {a | ‖a i‖ = ‖a j‖} = 0
    rw [← lintegral_indicator_one m,← lintegral_zero (μ := (volume : Measure C3))]
    --> ⊢ ∫⁻ (a : C3), {x | ‖x i‖ = ‖x j‖}.indicator 1 a ∂volume = ∫⁻ (x : C3), 0
    refine lintegral_eq_of_lmarginal_eq {i} (measurable_one.indicator m) measurable_const ?_
    --> ⊢ (∫⋯∫⁻_{i}, {x | ‖x i‖ = ‖x j‖}.indicator 1) = ∫⋯∫⁻_{i}, fun x => 0
    simp only [lmarginal_singleton]; ext x; apply lintegral_congr_ae
    --> x : Fin 3 → Space
    --> ⊢ (fun a => {x | ‖x i‖ = ‖x j‖}.indicator 1 (Function.update x i a)) =ᵐ[volume] fun a => 0
    filter_upwards [measure_eq_zero_iff_ae_notMem.1 (Measure.addHaar_sphere volume (0:Space) ‖x j‖)] with y hy
    --> y : Space;  hy : y ∉ Metric.sphere 0 ‖x j‖
    --> ⊢ {x | ‖x i‖ = ‖x j‖}.indicator 1 (Function.update x i y) = 0
    simpa [Ne.symm h] using hy
  filter_upwards [aePos,ae_all_iff.2 fun i => ae_all_iff.2 (k i)] with x p k
  --> x : C3;  p : Pos x;  k : ∀ (i i_1 : Fin 3), ‖x i‖ = ‖x i_1‖ → i = i_1
  have s := (Tuple.monotone_sort (‖x ·‖)).strictMono_of_injective (Function.Injective.comp k (Equiv.injective _))
  --> s : StrictMono ((fun x_1 => ‖x x_1‖) ∘ ⇑(Tuple.sort fun x_1 => ‖x x_1‖))
  generalize Tuple.sort (‖x ·‖) = σ at s
  --> σ : Equiv.Perm (Fin 3);  s : StrictMono ((fun x_1 => ‖x x_1‖) ∘ ⇑σ)
  refine ⟨σ,⟨(p _).1,s (by decide),s (by decide)⟩,fun m => Fintype.sum_eq_single σ fun τ h => ?_⟩
  --> m : ℕ;  τ : Equiv.Perm (Fin 3);  h : τ ≠ σ  ⊢ om m (x ∘ ⇑τ) = 0
  rw [om,rw',if_neg,zero_div]
  --> ⊢ ¬Od ‖(x ∘ ⇑τ) 0‖ ‖(x ∘ ⇑τ) 1‖ ‖(x ∘ ⇑τ) 2‖
  intro o; apply h; ext1 i
  --> o : Od ‖(x ∘ ⇑τ) 0‖ ‖(x ∘ ⇑τ) 1‖ ‖(x ∘ ⇑τ) 2‖;  i : Fin 3  ⊢ τ i = σ i
  exact k _ _ (congrFun (Tuple.unique_monotone (f := (‖x ·‖)) (σ := τ) (Fin.monotone_iff_le_succ.2 (Fin.forall_fin_two.2 ⟨o.2.1.le,o.2.2.le⟩)) s.monotone) i)
lemma DDp (x : C3) (σ : P3') : DD (x∘σ) = DD x := by simp only [DD,ds_perm]; /-> ⊢ ∏ x_1, ‖(x ∘ ⇑σ) x_1‖ * ds x (σ x_1) = ∏ i, ‖x i‖ * ds x i -/ exact Equiv.prod_comp σ fun i => ‖x i‖*ds x i
lemma Pos.perm {x : C3} (p : Pos x) (σ : P3') : Pos (x∘σ) := fun i => by rw [ds_perm]; /-> ⊢ 0 < ‖(x ∘ ⇑σ) i‖ ∧ 0 < ds x (σ i) -/ exact p _
lemma Pos.D {x} (p : Pos x) : 0 < DD x := prod_pos fun i _ => mul_pos (p i).1 (p i).2
lemma Om1 : ∀ᵐ x, Om 1 x = 1/DD x := by
  filter_upwards [aeOd] with x ⟨σ,o,e⟩
  --> x : C3;  σ : P3';  o : Od ‖x (σ 0)‖ ‖x (σ 1)‖ ‖x (σ 2)‖;  e : ∀ (m : ℕ), Om m x = om m (x ∘ ⇑σ)
  rw [e,← DDp x σ]; simp only [om,rw',Function.comp_apply,if_pos o,hh,DD,Fin.prod_univ_three,one_ne_zero,if_false]
  --> ⊢ ‖x (σ 2)‖ ^ (4 * 1) / ‖x (σ 2)‖ * (‖x (σ 1)‖ / ‖x (σ 2)‖) * (‖x (σ 0)‖ / ‖x (σ 2)‖) / (‖x (σ 0)‖ * ‖x (σ 1)‖ * ‖x (σ 2)‖) ^ 2 / (ds (x ∘ ⇑σ) 0 * ds (x ∘ ⇑σ) 1 * ds (x ∘ ⇑σ) 2) = 1 / (‖x (σ 0)‖ * ds (x ∘ ⇑σ) 0 * (‖x (σ 1)‖ * ds (x ∘ ⇑σ) 1) * (‖x (σ 2)‖ * ds (x ∘ ⇑σ) 2))
  have a := o.1; have b := a.trans o.2.1; have := b.trans o.2.2; /-> a : 0 < ‖x (σ 0)‖;  b : 0 < ‖x (σ 1)‖;  this : 0 < ‖x (σ 2)‖ -/ field_simp
def TT (m : ℕ) (α : Fin 3 → ℝ) (l : Fin 3 → ℕ) (n : ℕ) (e : Fin 3 → ℕ) := ∑ σ : P3', BB m (α∘σ) (l∘σ) (n+1) fun p => p.1^e (σ 0)*p.2^e (σ 1)
def mtt (α : Fin 3 → ℝ) (d u v : ℕ) := (d.choose u:ℝ)*(d-u).choose v*α 0^u*α 1^v*α 2^(d-u-v)
lemma TTm {α : Fin 3 → ℝ} (hα : ∀ i, 0 < α i) (m l n i j k d) : TT m α l n ![i,j,k] = ∑ u ∈ range (d+1), ∑ v ∈ range (d-u+1), mtt α d u v*TT m α l (n+d) ![i+u,j+v,k+(d-u-v)] := by
  rw [sum_sigma']; simp only [TT,mul_sum]; rw [sum_comm]; refine sum_congr rfl fun σ _ => ?_
  --> σ : P3';  x✝ : σ ∈ univ
  --> ⊢ (BB m (α ∘ ⇑σ) (l ∘ ⇑σ) (n + 1) fun p => p.1 ^ ![i, j, k] (σ 0) * p.2 ^ ![i, j, k] (σ 1)) = ∑ x ∈ (range (d + 1)).sigma fun u => range (d - u + 1), mtt α d x.fst x.snd * BB m (α ∘ ⇑σ) (l ∘ ⇑σ) (n + d + 1) fun p => p.1 ^ ![i + x.fst, j + x.snd, k + (d - x.fst - x.snd)] (σ 0) * p.2 ^ ![i + x.fst, j + x.snd, k + (d - x.fst - x.snd)] (σ 1)
  have h : ∀ i, 0 < (α∘σ) i := fun _ => hα _
  simp only [BB,← integral_const_mul]
  --> ⊢ ∫ (p : ℝ × ℝ) in Tri, hh m p.1 * AA ((l ∘ ⇑σ) 2) ((l ∘ ⇑σ) 1) ((l ∘ ⇑σ) 0) p.1 p.2 * (… / LL (α ∘ ⇑σ) p ^ (n + 1)) = ∑ x ∈ …, ∫ (a : ℝ × ℝ) in Tri, mtt α d x.fst x.snd * (hh m a.1 * AA ((l ∘ ⇑σ) 2) ((l ∘ ⇑σ) 1) ((l ∘ ⇑σ) 0) a.1 a.2 * (a.1 ^ … * a.2 ^ … / LL (α ∘ ⇑σ) a ^ (n + d + 1)))
  rw [← integral_finsetSum _ fun _ _ => (iTri h (iAA ..) (by fun_prop) _).const_mul _]
  --> ⊢ … = ∫ (a : ℝ × ℝ) in Tri, ∑ i_1 ∈ …, mtt α d i_1.fst i_1.snd * (… * (a.1 ^ ![i + i_1.fst, j + i_1.snd, k + (d - i_1.fst - i_1.snd)] (σ 0) * a.2 ^ ![i + i_1.fst, j + i_1.snd, k + (d - i_1.fst - i_1.snd)] (σ 1) / LL (α ∘ ⇑σ) a ^ (n + d + 1)))
  refine setIntegral_congr_fun mTri fun p hp => ?_
  --> p : ℝ × ℝ;  hp : p ∈ Tri
  --> ⊢ … = ∑ i_1 ∈ …, mtt α d i_1.fst i_1.snd * (hh m p.1 * AA ((l ∘ ⇑σ) 2) ((l ∘ ⇑σ) 1) ((l ∘ ⇑σ) 0) p.1 p.2 * (p.1 ^ … * p.2 ^ … / LL (α ∘ ⇑σ) p ^ (n + d + 1)))
  obtain ⟨Z,a,b⟩ : ∃ Z : Fin 3 → ℝ, LL (α∘σ) p = ∑ i, α i*Z i ∧ ∀ e : Fin 3 → ℕ, p.1^e (σ 0)*p.2^e (σ 1) = ∏ i, Z i^e i :=
    ⟨fun i => ![p.1,p.2,1] (σ.symm i),by rw [← Equiv.sum_comp σ]; simp [Fin.sum_univ_three,LL],fun e => by rw [← Equiv.prod_comp σ]; /-> e : Fin 3 → ℕ  ⊢ p.1 ^ e (σ 0) * p.2 ^ e (σ 1) = ∏ i, (fun i => ![p.1, p.2, 1] ((Equiv.symm σ) i)) (σ i) ^ e (σ i) -/ simp [Fin.prod_univ_three]⟩
  simp only [b,Fin.prod_univ_three,Matrix.cons_val,sum_sigma]
  --> ⊢ … * (Z 0 ^ i * Z 1 ^ j * Z 2 ^ k / LL (α ∘ ⇑σ) p ^ (n + 1)) = ∑ x ∈ range (d + 1), ∑ x_1 ∈ range (d - x + 1), mtt α d x x_1 * (… * (Z 0 ^ (i + x) * Z 1 ^ (j + x_1) * Z 2 ^ (k + (d - x - x_1)) / LL (α ∘ ⇑σ) p ^ (n + d + 1)))
  rw [← mul_div_mul_right _ _ (pow_pos (LLt h hp) d).ne',← pow_add,add_right_comm n 1 d]
  --> ⊢ … * (Z 0 ^ i * Z 1 ^ j * Z 2 ^ k * LL (α ∘ ⇑σ) p ^ d / LL (α ∘ ⇑σ) p ^ (n + d + 1)) = …
  generalize LL (α∘σ) p^(n+d+1) = W
  --> W : ℝ  ⊢ … * (… / W) = ∑ x ∈ range (d + 1), ∑ x_1 ∈ range (d - x + 1), mtt α d x x_1 * (… * (… / W))
  rw [a,Fin.sum_univ_three,add_assoc]; simp only [add_pow,mul_sum,sum_mul,sum_div]
  --> ⊢ ∑ x ∈ range (d + 1), ∑ i_1 ∈ range (d - x + 1), … * (Z 0 ^ i * Z 1 ^ j * Z 2 ^ k * ((α 0 * Z 0) ^ x * ((α 1 * Z 1) ^ i_1 * (α 2 * Z 2) ^ (d - x - i_1) * ↑((d - x).choose i_1)) * ↑(d.choose x)) / W) = …
  exact sum_congr rfl fun _ _ => sum_congr rfl fun _ _ => by unfold mtt; /-> x✝² : x✝³ ∈ range (d + 1);  x✝ : x✝¹ ∈ range (d - x✝³ + 1)  ⊢ … * (Z 0 ^ i * Z 1 ^ j * Z 2 ^ k * ((α 0 * Z 0) ^ x✝³ * ((α 1 * Z 1) ^ x✝¹ * (α 2 * Z 2) ^ (d - x✝³ - x✝¹) * ↑((d - x✝³).choose x✝¹)) * ↑(d.choose x✝³)) / W) = ↑(d.choose x✝³) * ↑((d - x✝³).choose x✝¹) * α 0 ^ x✝³ * α 1 ^ x✝¹ * α 2 ^ (d - x✝³ - x✝¹) * (… * (Z 0 ^ (i + x✝³) * Z 1 ^ (j + x✝¹) * Z 2 ^ (k + (d - x✝³ - x✝¹)) / W)) -/ ring
lemma BBe {α : Fin 3 → ℝ} (hα : ∀ i, 0 < α i) (m : ℕ) (l : Fin 3 → ℕ) (n i j Q : ℕ) (q : qok (l 2) (l 1) (l 0) Q = 1) :
    |BB m α l n (fun p => p.1^i*p.2^j)-∑ g ∈ range (l 2/2+l 0/2+1), ∑ h ∈ range (Q+l 2/2+l 1/2), ang (l 2) (l 1) (l 0) Q g h*VV m α n (j+(l 2%2+2*g)) (i+2*h)| ≤ aeps (l 2) (l 1) (l 0) Q*VV m α n (j+l 2) (i+Q) := by
  have I (b a c) := (iV hα m n b a).const_mul c
  --> I : ∀ (b a : ℕ) (c : ℝ), Integrable (fun x => c * (hh m x.1 * (x.1 ^ a * x.2 ^ b / LL α x ^ n))) (volume.restrict Tri)
  simp only [BB,VV,← integral_const_mul,← sum_product']
  rw [← integral_finsetSum _ fun _ _ => I ..,← integral_sub (iTri hα (iAA ..) (by fun_prop) _) (integrable_finsetSum _ fun _ _ => I ..),← norm_eq_abs]
  --> ⊢ ‖∫ (a : ℝ × ℝ) in Tri, hh m a.1 * AA (l 2) (l 1) (l 0) a.1 a.2 * (a.1 ^ i * a.2 ^ j / LL α a ^ n) - ∑ i_1 ∈ range (l 2 / 2 + l 0 / 2 + 1) ×ˢ range (Q + l 2 / 2 + l 1 / 2), ang (l 2) (l 1) (l 0) Q i_1.1 i_1.2 * (hh m a.1 * (a.1 ^ (i + 2 * i_1.2) * a.2 ^ (j + (l 2 % 2 + 2 * i_1.1)) / LL α a ^ n))‖ ≤ ∫ (a : ℝ × ℝ) in Tri, aeps (l 2) (l 1) (l 0) Q * (hh m a.1 * (a.1 ^ (i + Q) * a.2 ^ (j + l 2) / LL α a ^ n))
  refine norm_integral_le_of_norm_le (I ..) (ae_restrict_of_forall_mem mTri fun p h => ?_)
  --> p : ℝ × ℝ;  h : p ∈ Tri
  --> ⊢ ‖hh m p.1 * AA (l 2) (l 1) (l 0) p.1 p.2 * (p.1 ^ i * p.2 ^ j / LL α p ^ n) - ∑ i_1 ∈ …, ang (l 2) (l 1) (l 0) Q i_1.1 i_1.2 * (hh m p.1 * (p.1 ^ (i + 2 * i_1.2) * p.2 ^ (j + (l 2 % 2 + 2 * i_1.1)) / LL α p ^ n))‖ ≤ aeps (l 2) (l 1) (l 0) Q * (hh m p.1 * (p.1 ^ (i + Q) * p.2 ^ (j + l 2) / LL α p ^ n))
  have P : 0 ≤ hh m p.1*(p.1^i*p.2^j/LL α p^n) := by
    have := hhp m h.1 (h.2.1.trans h.2.2); have := LLt hα h; have := h.1; have := h.1.trans h.2.1; /-> this✝² : 0 < hh m p.1;  this✝¹ : 0 < LL α p;  this✝ : 0 < p.1;  this : 0 < p.2 -/ positivity
  have := norm_mul_le_of_le (norm_of_nonneg P).le (show ‖(_:ℝ)‖ ≤ _ from tmtail q h.1 h.2.1 h.2.2)
  --> this : ‖hh m p.1 * (p.1 ^ i * p.2 ^ j / LL α p ^ n) * (AA (l 2) (l 1) (l 0) p.1 p.2 - ∑ q ∈ range Q, tm (l 2) (l 1) (l 0) p.1 p.2 q)‖ ≤ hh m p.1 * (p.1 ^ i * p.2 ^ j / LL α p ^ n) * (aeps (l 2) (l 1) (l 0) Q * (p.1 ^ Q * p.2 ^ l 2))
  rw [tmfin q (h.1.trans h.2.1),← sum_product',mul_sub,mul_sum] at this
  --> this : ‖… * AA (l 2) (l 1) (l 0) p.1 p.2 - ∑ i_1 ∈ range (l 2 / 2 + l 0 / 2 + 1) ×ˢ range (Q + l 2 / 2 + l 1 / 2), … * (ang (l 2) (l 1) (l 0) Q i_1.1 i_1.2 * (p.1 ^ (2 * i_1.2) * p.2 ^ (l 2 % 2 + 2 * i_1.1)))‖ ≤ hh m p.1 * (p.1 ^ i * p.2 ^ j / LL α p ^ n) * …
  refine le_of_eq_of_le ?_ (this.trans_eq (by ring))
  --> ⊢ … = ‖hh m p.1 * (p.1 ^ i * p.2 ^ j / LL α p ^ n) * AA (l 2) (l 1) (l 0) p.1 p.2 - ∑ i_1 ∈ range (l 2 / 2 + l 0 / 2 + 1) ×ˢ range (Q + l 2 / 2 + l 1 / 2), hh m p.1 * (p.1 ^ i * p.2 ^ j / LL α p ^ n) * (ang (l 2) (l 1) (l 0) Q i_1.1 i_1.2 * (p.1 ^ (2 * i_1.2) * p.2 ^ (l 2 % 2 + 2 * i_1.1)))‖
  congr 2
  --> ⊢ hh m p.1 * AA (l 2) (l 1) (l 0) p.1 p.2 * (p.1 ^ i * p.2 ^ j / LL α p ^ n) = hh m p.1 * (p.1 ^ i * p.2 ^ j / LL α p ^ n) * AA (l 2) (l 1) (l 0) p.1 p.2
  · ring
  --> ⊢ ∑ i_1 ∈ range (l 2 / 2 + l 0 / 2 + 1) ×ˢ range (Q + l 2 / 2 + l 1 / 2), ang (l 2) (l 1) (l 0) Q i_1.1 i_1.2 * (hh m p.1 * (p.1 ^ (i + 2 * i_1.2) * p.2 ^ (j + (l 2 % 2 + 2 * i_1.1)) / LL α p ^ n)) = ∑ i_1 ∈ range (l 2 / 2 + l 0 / 2 + 1) ×ˢ range (Q + l 2 / 2 + l 1 / 2), hh m p.1 * (p.1 ^ i * p.2 ^ j / LL α p ^ n) * (ang (l 2) (l 1) (l 0) Q i_1.1 i_1.2 * (p.1 ^ (2 * i_1.2) * p.2 ^ (l 2 % 2 + 2 * i_1.1)))
  · exact sum_congr rfl fun _ _ => by ring
end Br
end
end

-- Module Poly
def Poly.Facts : Prop :=
  (∀ «b» : ℕ, «b» < (((2 : ℕ) * (Numerics.«nk»)) + (4 : ℕ)) → (∀ «i» : ℕ, «i» < (3 : ℕ) → ((0 : ℝ) < (Numerics.«pa» «b» «i»)))) ∧
  (∀ «b» : ℕ, «b» < (((2 : ℕ) * (Numerics.«nk»)) + (4 : ℕ)) → ((«b» ≤ (Numerics.«nk»)) ∨ (∀ «i» : ℕ, «i» < (3 : ℕ) → ((Numerics.«pa» «b» «i») = … (the rest restates the numerics in Lean)
section
noncomputable section
namespace Br
open QM Numerics Finset Real Filter Topology
set_option maxHeartbeats 1000000
def pA (b : ℕ) (i : Fin 3) := pa b i
def eR (b r : ℕ) (i : Fin 3) := ex b r i
def eL (b r : ℕ) (i : Fin 3) := ex b r (3+i)
def trm (b r : ℕ) := mon (pA b) (eR b r) (eL b r)
def pol (b : ℕ) (x : C3) := ∑ r ∈ range (sz b), co b r*trm b r x
def shm (s : ℕ) := mon 0 (fun i => shf s i) (fun i => shf s (3+i))
end Br
end
end

-- Module Hardy6
section
noncomputable section
namespace Br
open QM Numerics Finset Real Filter Topology
set_option maxHeartbeats 1000000
def lc (w : Fin 3 → ℝ) : C3 →L[ℝ] Space := ∑ i, w i • ContinuousLinearMap.proj i
lemma lc_eq (w x) : lc w x = ∑ i, w i • x i := by simp [lc]
def di (w : Fin 3 → ℝ) (k : Fin 3) : C3 := ∑ i, w i • unitOf i k
lemma lc_un (w i k) : lc w (unitOf i k) = w i • unit k := by simp [lc_eq,unitOf,Pi.single_apply]
lemma lc_di (w v k) : lc w (di v k) = (v ⬝ᵥ w) • unit k := by simp [di,lc_un,dotProduct,sum_smul,mul_smul]
lemma lc_on {w} (h : w ⬝ᵥ w = 1) : Function.Surjective (lc w) := fun y => ⟨fun i => w i • y, by
  --> ⊢ ((lc w) fun i => w i • y) = y
  simp only [lc_eq,smul_smul,← sum_smul]; /-> ⊢ (∑ i, w i * w i) • y = y -/ rw [← dotProduct,h,one_smul]⟩
lemma lc_w (w) : Weight fun x => 1/‖lc w x‖^2 := by simp only [lc_eq]; /-> ⊢ Weight fun x => 1 / ‖∑ i, w i • x i‖ ^ 2 -/ fun_prop
lemma dsq {y : ℝ → Space} {c t k} (h : HasDerivAt y ((c:ℝ) • unit k) t) : HasDerivAt (fun t => ‖y t‖^2) (2*c*y t k) t :=
  h.norm_sq.congr_deriv (by simp [unit,inner_smul_right,EuclideanSpace.inner_single_right]; /-> ⊢ 2 * (c * (y t).ofLp k) = 2 * c * (y t).ofLp k -/ ring)
lemma dnm {y : ℝ → Space} {c t k} (h : HasDerivAt y ((c:ℝ) • unit k) t) (p : 0 < ‖y t‖) : HasDerivAt (fun t => ‖y t‖) (c*y t k/‖y t‖) t := by
  have := (dsq h).sqrt (by positivity)
  --> this : HasDerivAt (fun y_1 => √(‖y y_1‖ ^ 2)) (2 * c * (y t).ofLp k / (2 * √(‖y t‖ ^ 2))) t
  simp only [sqrt_sq (norm_nonneg _)] at this; /-> this : HasDerivAt (fun y_1 => ‖y y_1‖) (2 * c * (y t).ofLp k / (2 * ‖y t‖)) t -/ exact this.congr_deriv (by ring)
lemma dco {y : ℝ → Space} {c t k} (h : HasDerivAt y ((c:ℝ) • unit k) t) : HasDerivAt (fun t => y t k) c t :=
  ((EuclideanSpace.proj k : Space →L[ℝ] ℝ).hasFDerivAt.comp_hasDerivAt t h).congr_deriv (by simp [unit])
lemma dlin (w) (x v : C3) (t : ℝ) : HasDerivAt (fun t : ℝ => lc w (x+t•v)) (lc w v) t := by
  simpa using ((hasDerivAt_id t).smul_const (lc w v)).const_add (lc w x)
def rh (w v : Fin 3 → ℝ) (x : C3) := √(‖lc w x‖^2+‖lc v x‖^2)
lemma rh1 (w v x) : ‖lc w x‖ ≤ rh w v x := le_sqrt_of_sq_le (by simp)
lemma rh2 (w v x) : ‖lc v x‖ ≤ rh w v x := le_sqrt_of_sq_le (by simp)
def HW (w v : Fin 3 → ℝ) (x : C3) := 1/(‖lc w x‖*rh w v x)
@[fun_prop] lemma crh (w v) : Continuous (rh w v) := by unfold rh; /-> ⊢ Continuous fun x => √(‖(lc w) x‖ ^ 2 + ‖(lc v) x‖ ^ 2) -/ fun_prop
@[fun_prop] lemma wHW (w v) : Weight (HW w v) := (lc_w w).mono (Measurable.aestronglyMeasurable (by unfold HW; fun_prop)) fun x => by
  --> ⊢ |HW w v x| ≤ 1 / ‖(lc w) x‖ ^ 2
  rcases (norm_nonneg (lc w x)).eq_or_lt with h|h
  --> h : 0 = ‖(lc w) x‖
  · simp [HW,← h]
  --> h : 0 < ‖(lc w) x‖
  have := h.trans_le (rh1 w v x)
  --> this : 0 < rh w v x
  rw [HW,abs_of_pos (by positivity),sq]; gcongr; /-> ⊢ ‖(lc w) x‖ ≤ rh w v x -/ exact rh1 ..
def F0 (c r R y : ℝ) := 2*(2*(y/R)+c*(y/r))/(2*R+r)
def F1 (c r R y : ℝ) := 2*(2*(1-(y/R)^2)/R+c*(1-(y/r)^2)/r)/(2*R+r)-F0 c r R y^2/2
lemma wae {f g : C3 → ℝ} (hg : Weight g) (m : Measurable f) (h : ∀ᵐ x, |f x| ≤ g x) : Weight f := by
  obtain ⟨n,i⟩ := hg
  --> n : ℕ;  i : Integrable (fun x => g x / (1 + ‖x‖) ^ n) volume
  refine ⟨n,i.mono' (Measurable.aestronglyMeasurable (by fun_prop)) (h.mono fun x h => ?_)⟩
  --> x : C3;  h : |f x| ≤ g x  ⊢ ‖f x / (1 + ‖x‖) ^ n‖ ≤ g x / (1 + ‖x‖) ^ n
  rw [norm_div,norm_of_nonneg (r := _^n) (by positivity)]; gcongr; /-> ⊢ ‖f x‖ ≤ g x -/ exact h
lemma Fb {c r R y : ℝ} (r0 : 0 < r) (h : r ≤ R) (hy : |y| ≤ R) (hc : c = 0 ∨ c = 1 ∧ |y| ≤ r) : |F0 c r R y| ≤ 6*(1/r) ∧ |F1 c r R y| ≤ 24*(1/r^2) := by
  have R0 := r0.trans_le h
  --> R0 : 0 < R
  have k {R} (R0 : 0 < R) (hy : |y| ≤ R) : |y/R| ≤ 1 ∧ |1-(y/R)^2| ≤ 1 := by
    have : |y/R| ≤ 1 := by rwa [abs_div,abs_of_pos R0,div_le_one R0]
    exact ⟨this,abs_le.2 (by constructor <;> nlinarith [abs_le.1 this])⟩
  have c1 : |c*(y/r)| ≤ 1 ∧ |c*(1-(y/r)^2)| ≤ 1 := by
    rcases hc with rfl|⟨rfl,h⟩
    --> ⊢ |0 * (y / r)| ≤ 1 ∧ |0 * (1 - (y / r) ^ 2)| ≤ 1
    · simp
    --> h : |y| ≤ r  ⊢ |1 * (y / r)| ≤ 1 ∧ |1 * (1 - (y / r) ^ 2)| ≤ 1
    · simpa using k r0 h
  have d : r ≤ |2*R+r| := le_trans (by linarith) (le_abs_self _)
  have a : |F0 c r R y| ≤ 6*(1/r) := by
    rw [F0,abs_div,mul_one_div]; gcongr
    --> ⊢ |2 * (2 * (y / R) + c * (y / r))| ≤ 6
    grw [abs_mul,abs_add_le,c1.1,abs_mul,(k R0 hy).1]; /-> ⊢ |2| * (|2| * 1 + 1) ≤ 6 -/ norm_num
  refine ⟨a,?_⟩
  --> ⊢ |F1 c r R y| ≤ 24 * (1 / r ^ 2)
  calc _ ≤ 2*(2*1/r+1/r)/r+(6*(1/r))^2/2 := by
        rw [F1]; refine (abs_sub _ _).trans ?_
        --> ⊢ |2 * (2 * (1 - (y / R) ^ 2) / R + c * (1 - (y / r) ^ 2) / r) / (2 * R + r)| + |F0 c r R y ^ 2 / 2| ≤ …
        rw [abs_div,abs_div,abs_mul,abs_pow,abs_two]; gcongr
        --> ⊢ |2 * (1 - (y / R) ^ 2) / R + c * (1 - (y / r) ^ 2) / r| ≤ 2 * 1 / r + 1 / r
        refine (abs_add_le _ _).trans ?_
        --> ⊢ |2 * (1 - (y / R) ^ 2) / R| + |c * (1 - (y / r) ^ 2) / r| ≤ 2 * 1 / r + 1 / r
        rw [abs_div,abs_div,abs_mul,abs_two,abs_of_pos r0,abs_of_pos R0]; gcongr
        --> ⊢ |1 - (y / R) ^ 2| ≤ 1
        exacts [(k R0 hy).2,c1.2]
    _ = _ := by ring
lemma hardy6 {w v : Fin 3 → ℝ} (hw : w ⬝ᵥ w = 1) (hv : v ⬝ᵥ v = 1) (o : w ⬝ᵥ v = 0) {u : C3 → ℝ} (hu : Test u) :
    2*∫ x, HW w v x*u x^2 ≤ ∫ x, ∑ k, (pd (di w k) u x^2+pd (di v k) u x^2) := by
  have o' := (dotProduct_comm v w).trans o
  --> o' : v ⬝ᵥ w = 0
  have ae : ∀ᵐ x, 0 < ‖lc w x‖ := (ae_line_misses (lc w) (lc_on hw) 0 0).mono fun x h => by simpa using h 0
  have W (c z k) (h : c = 0 ∧ z = v ∨ c = 1 ∧ z = w) : WeakDeriv (di z k) (fun x => F0 c ‖lc w x‖ (rh w v x) (lc z x k)) fun x => F1 c ‖lc w x‖ (rh w v x) (lc z x k) := by
    have b (x) (p : 0 < ‖lc w x‖) := Fb (c:=c) (y:=lc z x k) p (rh1 w v x) ((PiLp.norm_apply_le (lc z x) k).trans (by rcases h with h|h <;> simp [h.2,rh1,rh2])) (by rcases h with ⟨a,_⟩|⟨a,rfl⟩; /-> x : C3;  p : 0 < ‖(lc w) x‖;  a : c = 0;  right✝ : z = v  ⊢ c = 0 ∨ c = 1 ∧ |((lc z) x).ofLp k| ≤ ‖(lc w) x‖ -/ exacts [.inl a,.inr ⟨a,PiLp.norm_apply_le (lc z x) k⟩])
    --> b : ∀ (x : C3), 0 < ‖(lc w) x‖ → |F0 c ‖(lc w) x‖ (rh w v x) (((lc z) x).ofLp k)| ≤ 6 * (1 / ‖(lc w) x‖) ∧ |F1 c ‖(lc w) x‖ (rh w v x) (((lc z) x).ofLp k)| ≤ 24 * (1 / ‖(lc w) x‖ ^ 2)
    refine .of_lines (wae (by simp only [lc_eq]; fun_prop) (by unfold F0; fun_prop) (ae.mono fun x p => (b x p).1)) (wae (by simp only [lc_eq]; fun_prop) (by unfold F1 F0; fun_prop) (ae.mono fun x p => (b x p).2)) ((ae_line_misses (lc w) (lc_on hw) 0 (di z k)).mono fun x m => ?_)
    --> x : C3;  m : ∀ (t : ℝ), (lc w) (x + t • di z k) ≠ 0
    --> ⊢ (Continuous fun t => F0 c ‖(lc w) (x + t • di z k)‖ (rh w v (x + t • di z k)) (((lc z) (x + t • di z k)).ofLp k)) ∧ {t | ¬HasDerivAt (fun t => F0 c ‖(lc w) (x + t • di z k)‖ (rh w v (x + t • di z k)) (((lc z) (x + t • di z k)).ofLp k)) (F1 c ‖(lc w) (x + t • di z k)‖ (rh w v (x + t • di z k)) (((lc z) (x + t • di z k)).ofLp k)) t}.Countable
    suffices d : ∀ t : ℝ, HasDerivAt (fun t : ℝ => F0 c ‖lc w (x+t•di z k)‖ (rh w v (x+t•di z k)) (lc z (x+t•di z k) k)) (F1 c ‖lc w (x+t•di z k)‖ (rh w v (x+t•di z k)) (lc z (x+t•di z k) k)) t from
      ⟨continuous_iff_continuousAt.2 fun t => (d t).continuousAt, Set.countable_empty.mono fun t h => h (d t)⟩
    intro t
    --> t : ℝ
    have p := norm_pos_iff.2 (m t); have P := p.trans_le (rh1 w v _)
    --> p : 0 < ‖(lc w) (x + t • di z k)‖;  P : 0 < rh w v (x + t • di z k)
    have l (w) := (dlin w x (di z k) t).congr_deriv (lc_di ..)
    --> l : ∀ (w : Fin 3 → ℝ), HasDerivAt (fun t => (lc w) (x + t • di z k)) ((z ⬝ᵥ w) • unit k) t
    have r := dnm (l w) p
    --> r : HasDerivAt (fun t => ‖(lc w) (x + t • di z k)‖) (z ⬝ᵥ w * ((lc w) (x + t • di z k)).ofLp k / ‖(lc w) (x + t • di z k)‖) t
    have R : HasDerivAt (fun t : ℝ => rh w v (x+t•di z k)) (_/(2*rh w v (x+t•di z k))) t := ((dsq (l w)).fun_add (dsq (l v))).sqrt (by positivity)
    --> R : HasDerivAt (fun t => rh w v (x + t • di z k)) ((2 * z ⬝ᵥ w * ((lc w) (x + t • di z k)).ofLp k + 2 * z ⬝ᵥ v * ((lc v) (x + t • di z k)).ofLp k) / (2 * rh w v (x + t • di z k))) t
    have y := dco (l z)
    --> y : HasDerivAt (fun t => ((lc z) (x + t • di z k)).ofLp k) (z ⬝ᵥ z) t
    refine (((((y.fun_div R P.ne').const_mul 2).fun_add ((y.fun_div r p.ne').const_mul c)).const_mul 2).fun_div ((R.const_mul 2).fun_add r) (by positivity)).congr_deriv ?_
    generalize x+t•di z k = X at *
    --> X : C3;  p : 0 < ‖(lc w) X‖;  P : 0 < rh w v X
    --> r : HasDerivAt (fun t => ‖(lc w) (x + t • di z k)‖) (z ⬝ᵥ w * ((lc w) X).ofLp k / ‖(lc w) X‖) t
    --> R : HasDerivAt (fun t => rh w v (x + t • di z k)) ((2 * z ⬝ᵥ w * ((lc w) X).ofLp k + 2 * z ⬝ᵥ v * ((lc v) X).ofLp k) / (2 * rh w v X)) t
    --> ⊢ (long)
    rcases h with ⟨rfl,rfl⟩|⟨rfl,rfl⟩ <;> simp only [hw,hv,o,o',F1,F0] <;> field_simp <;> ring
  have := barta (ι := Fin 3×Fin 2) (w := fun _ _ => 1) (V := fun x => 2*HW w v x) hu (fun p => W (![1,0] p.2) (![w,v] p.2) p.1 (by rcases p with ⟨k,j⟩; fin_cases j <;> simp)) (by fun_prop) (by fun_prop) (ae.mono fun x p => ⟨by simp,by
    --> x : C3;  p : 0 < ‖(lc w) x‖
    --> ⊢ 2 * HW w v x ≤ ∑ k, (F1 (![1, 0] k.2) ‖(lc w) x‖ (rh w v x) (((lc (![w, v] k.2)) x).ofLp k.1) - F0 (![1, 0] k.2) ‖(lc w) x‖ (rh w v x) (((lc (![w, v] k.2)) x).ofLp k.1) ^ 2 / 1)
    have h := rh1 w v x
    --> h : ‖(lc w) x‖ ≤ rh w v x
    have e : rh w v x^2 = _ := sq_sqrt (by positivity)
    --> e : rh w v x ^ 2 = ‖(lc w) x‖ ^ 2 + ‖(lc v) x‖ ^ 2
    have S (c r R) (y : Space) : ∑ k, (F1 c r R (y k)-F0 c r R (y k)^2/1) = 2*(2*(3-‖y‖^2/R^2)/R+c*(3-‖y‖^2/r^2)/r)/(2*R+r)-6*((2/R+c/r)/(2*R+r))^2*‖y‖^2 := by
      simp only [Sphere.norm_sq,Fin.sum_univ_three,F1,F0]; ring
    simp only [Fintype.sum_prod_type_right,S,Fin.sum_univ_two,Matrix.cons_val,HW]
    rw [show ‖lc v x‖^2 = rh w v x^2-‖lc w x‖^2 by linarith]
    generalize ‖lc w x‖ = r at *; generalize rh w v x = R at *
    --> r : ℝ;  p : 0 < r;  R : ℝ;  h : r ≤ R;  e : R ^ 2 = r ^ 2 + ‖(lc v) x‖ ^ 2
    --> ⊢ 2 * (1 / (r * R)) ≤ 2 * (2 * (3 - r ^ 2 / R ^ 2) / R + 1 * (3 - r ^ 2 / r ^ 2) / r) / (2 * R + r) - 6 * ((2 / R + 1 / r) / (2 * R + r)) ^ 2 * r ^ 2 + (2 * (2 * (3 - (R ^ 2 - r ^ 2) / R ^ 2) / R + 0 * (3 - (R ^ 2 - r ^ 2) / r ^ 2) / r) / (2 * R + r) - 6 * ((2 / R + 0 / r) / (2 * R + r)) ^ 2 * (R ^ 2 - r ^ 2))
    have := p.trans_le h; have := sub_nonneg.2 h
    --> this✝ : 0 < R;  this : 0 ≤ R - r
    calc _ ≤ 2*(1/(r*R))+6*(R-r)/(R*(2*R+r)^2) := le_add_of_nonneg_right (by positivity)
      _ = _ := by field_simp; /-> ⊢ r ^ 2 * R ^ 2 * (2 * (2 * R + r) ^ 2 + r * 6 * (R - r)) = r ^ 2 * (2 * (2 * R + r) * (2 * r * (R ^ 2 * 3 - r ^ 2) + R ^ 3 * (3 - 1)) - r * R * 6 * (2 * r + R) ^ 2) + (2 * (2 * R + r) * (2 * r ^ 3 * (R ^ 2 * 3 - (R ^ 2 - r ^ 2)) + R ^ 3 * 0 * (r ^ 2 * 3 - (R ^ 2 - r ^ 2))) - r * R * 6 * (R ^ 2 - r ^ 2) * (2 * r + R * 0) ^ 2) -/ ring⟩)
  --> this : ∫ (x : C3), 2 * HW w v x * u x ^ 2 ≤ ∫ (x : C3), ∑ k, 1 * pd (di (![w, v] k.2) k.1) u x ^ 2
  simpa [mul_assoc,integral_const_mul,Fintype.sum_prod_type] using this
def wa (i : Fin 3) : Fin 3 → ℝ := (√2)⁻¹ • ![![0,1,-1],![1,0,-1],![1,-1,0]] i
def wb (i : Fin 3) : Fin 3 → ℝ := (√2)⁻¹ • ![![0,1,1],![1,0,1],![1,1,0]] i
def wc (i : Fin 3) : Fin 3 → ℝ := (√6)⁻¹ • ![![-2,1,1],![1,-2,1],![1,1,-2]] i
def WW (x : C3) := ∑ i, (HW (wa i) (wb i) x+0.5774*HW (wa i) (wc i) x)
@[fun_prop] lemma wWW : Weight WW := by unfold WW; fun_prop
lemma hardyW {u : C3 → ℝ} (hu : Test u) : ∫ x, WW x*u x^2 ≤ 1.8661*∑ i, ∫ x, gradSqOf i u x := by
  have a (i) := hardy6 (w := wa i) (v := wb i) (by fin_cases i <;> simp [wa,← sq] <;> norm_num) (by fin_cases i <;> simp [wb,← sq] <;> norm_num) (by fin_cases i <;> simp [wa,wb]) hu
  --> a : ∀ (i : Fin 3), 2 * ∫ (x : C3), HW (wa i) (wb i) x * u x ^ 2 ≤ ∫ (x : C3), ∑ k, (pd (di (wa i) k) u x ^ 2 + pd (di (wb i) k) u x ^ 2)
  have b (i) := hardy6 (w := wa i) (v := wc i) (by fin_cases i <;> simp [wa,← sq] <;> norm_num) (by fin_cases i <;> simp [wc,← sq,mul_pow] <;> norm_num) (by fin_cases i <;> simp [wa,wc]) hu
  --> b : ∀ (i : Fin 3), 2 * ∫ (x : C3), HW (wa i) (wc i) x * u x ^ 2 ≤ ∫ (x : C3), ∑ k, (pd (di (wa i) k) u x ^ 2 + pd (di (wc i) k) u x ^ 2)
  have := hu.trial
  --> this : Trial u
  calc _ = ∑ i, ((1/2)*(2*∫ x, HW (wa i) (wb i) x*u x^2)+0.2887*(2*∫ x, HW (wa i) (wc i) x*u x^2)) := by
        simp only [WW,sum_mul,add_mul,mul_assoc]
        --> ⊢ ∫ (x : C3), ∑ x_1, (HW (wa x_1) (wb x_1) x * u x ^ 2 + 0.5774 * (HW (wa x_1) (wc x_1) x * u x ^ 2)) = …
        simp (disch := fun_prop) only [integral_finsetSum,integral_add,integral_const_mul]
        --> ⊢ ∑ x, ((∫ (a : C3), HW (wa x) (wb x) a * u a ^ 2) + 0.5774 * ∫ (a : C3), HW (wa x) (wc x) a * u a ^ 2) = …
        exact sum_congr rfl fun _ _ => by ring
    _ ≤ _ := sum_le_sum fun i _ => add_le_add (mul_le_mul_of_nonneg_left (a i) (by norm_num)) (mul_le_mul_of_nonneg_left (b i) (by norm_num))
    _ ≤ _ := by
      simp (disch := fun_prop) only [← integral_const_mul,← integral_add,← integral_finsetSum]
      --> ⊢ ∫ (a : C3), ∑ i, (1 / 2 * ∑ k, (pd (di (wa i) k) u a ^ 2 + pd (di (wb i) k) u a ^ 2) + 0.2887 * ∑ k, (pd (di (wa i) k) u a ^ 2 + pd (di (wc i) k) u a ^ 2)) ≤ ∫ (a : Config 3), 1.8661 * ∑ i, gradSqOf i u a
      refine integral_mono (by fun_prop) (by fun_prop) fun x => ?_
      --> x : C3
      --> ⊢ ∑ i, (1 / 2 * ∑ k, (pd (di (wa i) k) u x ^ 2 + pd (di (wb i) k) u x ^ 2) + 0.2887 * ∑ k, (pd (di (wa i) k) u x ^ 2 + pd (di (wc i) k) u x ^ 2)) ≤ 1.8661 * ∑ i, gradSqOf i u x
      have e (c : ℝ) (w k) : pd (di (c•w) k) u x = c*∑ i, w i*pd (unitOf i k) u x := by simp [pd,di,mul_sum,mul_assoc]
      simp only [wa,wb,wc,e,mul_pow,inv_pow,sq_sqrt zero_le_two,sq_sqrt (show (0:ℝ) ≤ 6 by norm_num),gradSqOf]
      have : 0 ≤ ∑ k, (∑ i, pd (unitOf i k) u x)^2 := by positivity
      simp only [Fin.sum_univ_three,Matrix.cons_val] at this ⊢
      --> this : 0 ≤ (pd (unitOf 0 0) u x + pd (unitOf 1 0) u x + pd (unitOf 2 0) u x) ^ 2 + (pd (unitOf 0 1) u x + pd (unitOf 1 1) u x + pd (unitOf 2 1) u x) ^ 2 + (pd (unitOf 0 2) u x + pd (unitOf 1 2) u x + pd (unitOf 2 2) u x) ^ 2
      --> ⊢ (long)
      linarith
lemma lca (i x) : ‖lc (wa i) x‖ = ds x i/√2 := by
  have : lc (wa i) x = (√2)⁻¹ • dv x i := by
    fin_cases i <;> simp [lc_eq,wa,dv,Fin.sum_univ_three] <;> module
  rw [this,norm_smul,norm_of_nonneg (by positivity),ds]; /-> ⊢ (√2)⁻¹ * ‖dv x i‖ = ‖dv x i‖ / √2 -/ ring
lemma lcs (c : ℝ) (w x) : ‖lc (c•w) x‖^2 = c^2*‖∑ i, w i • x i‖^2 := by
  simp [lc_eq,mul_smul,← smul_sum,norm_smul,mul_pow]
lemma WWe (x) : WW x = ∑ i, (√2/(ds x i*√(∑ j, ‖x j‖^2-‖x i‖^2))+0.5774*√2/(ds x i*√((∑ j, ds x j^2)/3))) := by
  refine sum_congr rfl fun i _ => ?_
  --> i : Fin 3;  x✝ : i ∈ univ  ⊢ HW (wa i) (wb i) x + 0.5774 * HW (wa i) (wc i) x = … + …
  have : rh (wa i) (wb i) x = √(∑ j, ‖x j‖^2-‖x i‖^2) ∧ rh (wa i) (wc i) x = √((∑ j, ds x j^2)/3) := by
    constructor <;> rw [rh] <;> congr 1 <;> simp only [wa,wb,wc,lcs,ds,dv] <;> simp only [Sphere.norm_sq] <;> fin_cases i <;> simp [Fin.sum_univ_three] <;> ring
  simp only [HW,lca,this.1,this.2,div_eq_mul_inv,mul_inv,inv_inv]; /-> ⊢ 1 * ((ds x i)⁻¹ * √2 * (√(∑ j, ‖x j‖ ^ 2 - ‖x i‖ ^ 2))⁻¹) + 0.5774 * (1 * ((ds x i)⁻¹ * √2 * (√((∑ j, ds x j ^ 2) * 3⁻¹))⁻¹)) = √2 * ((ds x i)⁻¹ * (√(∑ j, ‖x j‖ ^ 2 - ‖x i‖ ^ 2))⁻¹) + 0.5774 * √2 * ((ds x i)⁻¹ * (√((∑ j, ds x j ^ 2) * 3⁻¹))⁻¹) -/ ring
lemma WWp (x : C3) (σ : P3') : WW (x∘σ) = WW x := by
  simp only [WWe,ds_perm,Function.comp_apply]
  --> ⊢ ∑ x_1, (√2 / (ds x (σ x_1) * √(∑ x_2, ‖x (σ x_2)‖ ^ 2 - ‖x (σ x_1)‖ ^ 2)) + 0.5774 * √2 / (ds x (σ x_1) * √((∑ x_2, ds x (σ x_2) ^ 2) / 3))) = ∑ i, (√2 / (ds x i * √(∑ j, ‖x j‖ ^ 2 - ‖x i‖ ^ 2)) + 0.5774 * √2 / (ds x i * √((∑ j, ds x j ^ 2) / 3)))
  rw [Equiv.sum_comp σ fun j => ‖x j‖^2,Equiv.sum_comp σ fun j => ds x j^2]
  --> ⊢ ∑ x_1, (√2 / (ds x (σ x_1) * √(∑ i, ‖x i‖ ^ 2 - ‖x (σ x_1)‖ ^ 2)) + 0.5774 * √2 / (ds x (σ x_1) * √((∑ i, ds x i ^ 2) / 3))) = …
  exact Fintype.sum_equiv σ _ _ fun _ => rfl
lemma WWg {x : C3} (p : Pos x) (h : ‖x 0‖ ≤ ‖x 1‖) : 1/(ds x 2*‖x 1‖)+1/(ds x 2*ds x 0) ≤ WW x := by
  have a0 := (p 0).2; have b0 := (p 1).2; have c0 := (p 2).2; have := (p 1).1
  --> a0 : 0 < ds x 0;  b0 : 0 < ds x 1;  c0 : 0 < ds x 2;  this : 0 < ‖x 1‖
  have t : ds x 1 ≤ ds x 2+ds x 0 := norm_sub_le_norm_sub_add_norm_sub (x 0) (x 1) (x 2)
  rw [WWe,sum_add_distrib]; apply add_le_add
  --> ⊢ 1 / (ds x 2 * ‖x 1‖) ≤ ∑ x_1, √2 / (ds x x_1 * √(∑ j, ‖x j‖ ^ 2 - ‖x x_1‖ ^ 2))
  · refine le_trans ?_ (single_le_sum (fun i _ => by unfold ds; positivity) (mem_univ 2))
    --> ⊢ 1 / (ds x 2 * ‖x 1‖) ≤ √2 / (ds x 2 * √(∑ j, ‖x j‖ ^ 2 - ‖x 2‖ ^ 2))
    simp only [Fin.sum_univ_three,add_sub_cancel_right]
    --> ⊢ 1 / (ds x 2 * ‖x 1‖) ≤ √2 / (ds x 2 * √(‖x 0‖ ^ 2 + ‖x 1‖ ^ 2))
    calc _ = √2/(ds x 2*√(2*‖x 1‖^2)) := by rw [sqrt_mul zero_le_two,sqrt_sq this.le]; /-> ⊢ 1 / (ds x 2 * ‖x 1‖) = √2 / (ds x 2 * (√2 * ‖x 1‖)) -/ field_simp
      _ ≤ _ := by gcongr; /-> ⊢ ‖x 0‖ ^ 2 + ‖x 1‖ ^ 2 ≤ 2 * ‖x 1‖ ^ 2 -/ nlinarith [norm_nonneg (x 0)]
  --> ⊢ 1 / (ds x 2 * ds x 0) ≤ ∑ x_1, 0.5774 * √2 / (ds x x_1 * √((∑ j, ds x j ^ 2) / 3))
  · simp only [Fin.sum_univ_three]
    --> ⊢ 1 / (ds x 2 * ds x 0) ≤ 0.5774 * √2 / (ds x 0 * √((ds x 0 ^ 2 + ds x 1 ^ 2 + ds x 2 ^ 2) / 3)) + 0.5774 * √2 / (ds x 1 * √((ds x 0 ^ 2 + ds x 1 ^ 2 + ds x 2 ^ 2) / 3)) + 0.5774 * √2 / (ds x 2 * √((ds x 0 ^ 2 + ds x 1 ^ 2 + ds x 2 ^ 2) / 3))
    generalize ds x 0 = a at *; generalize ds x 1 = b at *; generalize ds x 2 = c at *
    --> a : ℝ;  a0 : 0 < a;  b : ℝ;  b0 : 0 < b;  c : ℝ;  c0 : 0 < c;  t : b ≤ c + a
    --> ⊢ 1 / (c * a) ≤ 0.5774 * √2 / (a * √((a ^ 2 + b ^ 2 + c ^ 2) / 3)) + 0.5774 * √2 / (b * √((a ^ 2 + b ^ 2 + c ^ 2) / 3)) + 0.5774 * √2 / (c * √((a ^ 2 + b ^ 2 + c ^ 2) / 3))
    have s : √((a^2+b^2+c^2)/3) ≤ 0.5774*√2*(a+c) := sqrt_le_iff.2 ⟨by positivity,by simp only [mul_pow,sq_sqrt zero_le_two]; /-> ⊢ (a ^ 2 + b ^ 2 + c ^ 2) / 3 ≤ 0.5774 ^ 2 * 2 * (a + c) ^ 2 -/ nlinarith [mul_pos a0 c0]⟩
    calc _ = 0.5774*√2/(a*(0.5774*√2*(a+c)))+0+0.5774*√2/(c*(0.5774*√2*(a+c))) := by field_simp; /-> ⊢ a + c = c * (1 + a * (a + c) * 0) + a -/ ring
      _ ≤ _ := by gcongr; /-> ⊢ 0 ≤ 0.5774 * √2 / (b * √((a ^ 2 + b ^ 2 + c ^ 2) / 3)) -/ positivity
end Br
end
end

-- Module Count
section
noncomputable section
namespace Br
open QM Numerics Finset Real Filter Topology
set_option maxHeartbeats 1000000
abbrev Sys := molecule 3 2 nuclei
lemma Wp : Weight Sys.potential := (regular_molecule 3 2 nuclei).weight
lemma pot_eq (x : C3) : Sys.potential x = ∑ i, (1/ds x i+ -35/‖x i‖) := by
  simp [molecule,coulomb,nuclei,nuclearRepulsion,Fin.sum_univ_three,show (!₂[0,0,0] : Space) = 0 by ext i; fin_cases i <;> rfl,show Iio (0:Fin 3) = ∅ by decide,show Iio (1:Fin 3) = {0} by decide,show Iio (2:Fin 3) = {0,1} by decide,ds,dv,norm_sub_rev]; /-> ⊢ ‖x 0 - x 1‖⁻¹ + (‖x 0 - x 2‖⁻¹ + ‖x 1 - x 2‖⁻¹) - (35 / ‖x 0‖ + 35 / ‖x 1‖ + 35 / ‖x 2‖) = ‖x 1 - x 2‖⁻¹ + -35 / ‖x 0‖ + (‖x 0 - x 2‖⁻¹ + -35 / ‖x 1‖) + (‖x 0 - x 1‖⁻¹ + -35 / ‖x 2‖) -/ ring
section
open Fock FockSpace
def nq (Φ : Fock) : ℝ := inner ℝ Φ Φ
lemma nq0 (Φ) : 0 ≤ nq Φ := real_inner_self_nonneg
lemma nqn (Φ) : nq (-Φ) = nq Φ := inner_neg_neg ..
lemma car {f : Space → ℝ} (hf : Rapid f) (n : ∫ y, f y*f y = 1) (s Φ) : nq (create s f Φ)+nq (destroy s f Φ) = nq Φ := by
  unfold nq; rw [inner_create,destroy_create _ _ _ hf hf,inner_destroy]; /-> ⊢ inner ℝ Φ ((if s = s then ∫ (y : Space), f y * f y else 0) • Φ - (create s f) ((destroy s f) Φ)) + inner ℝ Φ ((create s f) ((destroy s f) Φ)) = inner ℝ Φ Φ -/ simp [n,inner_sub_right]
lemma car3 {f g : Space → ℝ} (hf : Rapid f) (hg : Rapid g) (n : ∫ y, f y*f y = 1) (m : ∫ y, g y*g y = 1) (o : ∫ y, g y*f y = 0) (Φ) :
    nq (destroy 0 g Φ) ≤ nq (create 0 f Φ)+nq (create 1 f Φ)+nq (destroy 1 f (destroy 0 f (destroy 0 g Φ))) := by
  have a := car hf n 0 (destroy 0 g Φ); have b := car hf n 1 (destroy 0 f (destroy 0 g Φ))
  --> a : nq ((create 0 f) ((destroy 0 g) Φ)) + nq ((destroy 0 f) ((destroy 0 g) Φ)) = nq ((destroy 0 g) Φ)
  --> b : nq ((create 1 f) ((destroy 0 f) ((destroy 0 g) Φ))) + nq ((destroy 1 f) ((destroy 0 f) ((destroy 0 g) Φ))) = nq ((destroy 0 f) ((destroy 0 g) Φ))
  have l {f} (hf : Rapid f) (n) (Φ) := (le_add_of_nonneg_left (nq0 _)).trans (car hf n 0 Φ).le
  --> l : ∀ {f : Space → ℝ}, Rapid f → ∫ (y : Space), f y * f y = 1 → ∀ (Φ : Fock), nq ((destroy 0 f) Φ) ≤ nq Φ
  have c := l hg m (create 0 f Φ)
  --> c : nq ((destroy 0 g) ((create 0 f) Φ)) ≤ nq ((create 0 f) Φ)
  have d := (l hf n _).trans (l hg m (create 1 f Φ))
  --> d : nq ((destroy 0 f) ((destroy 0 g) ((create 1 f) Φ))) ≤ nq ((create 1 f) Φ)
  simp only [destroy_create _ _ _ hg hf,destroy_create _ _ _ hf hf,o,ite_self,zero_ne_one,if_false,zero_smul,zero_sub,map_neg,nqn] at c d
  --> c : nq ((create 0 f) ((destroy 0 g) Φ)) ≤ nq ((create 0 f) Φ)
  --> d : nq ((create 1 f) ((destroy 0 f) ((destroy 0 g) Φ))) ≤ nq ((create 1 f) Φ)
  linarith
lemma emb_lin {f g : C3 → ℝ} (hf : Rapid f) (hg : Rapid g) (t : ℝ) : embed 2 (t•f+g) = t•embed 2 f+embed 2 g := by
  rw [← embed_smul hf,embed,embed,embed,← smul_add]; congr 1; ext n z
  --> n : ℕ;  z : Fin n → Label × Space
  --> ⊢ (place 2 (t • f + g)).part n z = Vec.part ((place 2 fun x => t * f x) + place 2 g) n z
  have a := hf.const_mul t
  --> a : Rapid fun x => t * f x
  rw [part_add,part_place (tame a),part_place (tame hg),part_place (ψ := t•f+g) (tame (a.add hg))]
  --> ⊢ Pi.single 3 (alt (withSpin 2 (t • f + g))) n z = Pi.single 3 (alt (withSpin 2 fun x => t * f x)) n z + Pi.single 3 (alt (withSpin 2 g)) n z
  rcases eq_or_ne n 3 with rfl|h
  --> z : Fin 3 → Label × Space
  --> ⊢ Pi.single 3 (alt (withSpin 2 (t • f + g))) 3 z = Pi.single 3 (alt (withSpin 2 fun x => t * f x)) 3 z + Pi.single 3 (alt (withSpin 2 g)) 3 z
  · simp [alt,withSpin,tag,Pi.add_apply,mul_add,add_mul,ite_add_zero,sum_add_distrib]
  --> h : n ≠ 3
  · simp [h]
lemma des0 {f : Space → ℝ} {Φ : Fock} {k : ℕ} (h : ∀ n > k+1, Φ.part n = 0) (s) : ∀ n > k, (destroy s f Φ).part n = 0 := by
  intro n hn; unfold destroy
  --> n : ℕ;  hn : n > k  ⊢ Vec.part ((remove (tag { spin := s, copy := 0 } f)) Φ) n = 0
  by_cases t : Tame (tag (⟨s,0⟩ : Label) f)
  --> t : Tame (tag { spin := s, copy := 0 } f)
  · rw [part_remove _ t,h _ (by omega)]; ext; /-> x✝ : Fin n → Label × Space  ⊢ FockSpace.lower (tag { spin := s, copy := 0 } f) 0 x✝ = 0 x✝ -/ simp [FockSpace.lower]
  --> t : ¬Tame (tag { spin := s, copy := 0 } f)
  · ext; /-> x✝ : Fin n → Label × Space  ⊢ Vec.part ((remove (tag { spin := s, copy := 0 } f)) Φ) n x✝ = 0 x✝ -/ simp [remove,t]
lemma count0 {Z : ℝ} (hZ : 0 < Z) : IndexLE (fun u : C3 → ℝ => Test u ∧ Pauli 2 u) (fun u => ∑ i, ((∫ x, gradSqOf i u x)/2+∫ x, -Z/‖x i‖*u x^2)+19/18*Z^2*∫ x, u x^2) 4 := by
  set H := hydrogenState Z
  have R (q) (h : q ∈ hydrogenShells 2) : Rapid (H q) := (trial_hydrogenState hZ h).rapid
  have O (p q) (a : p ∈ hydrogenShells 2) (b : q ∈ hydrogenShells 2) : ∫ x, H p x*H q x = _ := hydrogenState_orthonormal hZ a b
  --> O : ∀ (p q : ℕ × ℤ × ℕ), p ∈ hydrogenShells 2 → q ∈ hydrogenShells 2 → ∫ (x : Space), H p x * H q x = if p = q then 1 else 0
  have z : 0 ∈ hydrogenShells 2 := by decide
  refine .of_conditions (sector_pauli 2).subspace ((hydrogenShells 2).erase 0) (fun q u => (destroy 1 (H 0) (destroy 0 (H 0) (destroy 0 (H q) (embed 2 u)))).part 0 default) (fun q _ t f g a b => by simp [emb_lin a.1.rapid b.1.rapid]) (by decide) ?_
  --> ⊢ ∀ (f : C3 → ℝ), Test f ∧ Pauli 2 f → (∀ a ∈ (hydrogenShells 2).erase 0, Vec.part ((destroy 1 (H 0)) ((destroy 0 (H 0)) ((destroy 0 (H a)) (embed 2 f)))) 0 default = 0) → 0 ≤ ∑ i, ((∫ (x : Config 3), gradSqOf i f x) / 2 + ∫ (x : C3), -Z / ‖x i‖ * f x ^ 2) + 19 / 18 * Z ^ 2 * ∫ (x : C3), f x ^ 2
  rintro u ⟨hu,P⟩ h
  --> u : C3 → ℝ;  hu : Test u;  P : Pauli 2 u
  --> h : ∀ a ∈ (hydrogenShells 2).erase 0, Vec.part ((destroy 1 (H 0)) ((destroy 0 (H 0)) ((destroy 0 (H a)) (embed 2 u)))) 0 default = 0
  --> ⊢ 0 ≤ ∑ i, ((∫ (x : Config 3), gradSqOf i u x) / 2 + ∫ (x : C3), -Z / ‖x i‖ * u x ^ 2) + 19 / 18 * Z ^ 2 * ∫ (x : C3), u x ^ 2
  have L (s n) := lift_spin (N:=3) (up:=2) (v := fun x => -Z/‖x‖) (e := bohrLevel Z n) (t := hydrogenShells n) (f := H) (M := fun p q => if p = q then bohrLevel Z n-bohrLevel Z (p.2.2+p.1) else 0) s (by omega) hu (by fun_prop) (fun a h => (trial_hydrogenState hZ h).rapid) (fun f hf => by simpa [sq,sum_ite_mem] using hydrogen_shells hZ 0 n hf)
  --> L : ∀ (s n : ℕ), (↑(spinCount 3 2 s) * bohrLevel Z n * ∫ (x : Config 3), u x ^ 2) - ∑ a ∈ hydrogenShells n, ∑ b ∈ hydrogenShells n, (if a = b then bohrLevel Z n - bohrLevel Z (a.2.2 + a.1) else 0) * spinRdm₁ 2 u s (H a) (H b) ≤ ∑ i with spin 2 i = s, ((∫ (x : Config 3), gradSqOf i u x) / 2 + ∫ (x : Config 3), -Z / ‖x i‖ * u x ^ 2)
  have A := add_spins (L 0 2) (L 1 1)
  have D (s q) (h : q ∈ hydrogenShells 2) : spinRdm₁ 2 u s (H q) (H q) = nq (destroy s (H q) (embed 2 u)) := (inner_destroy₁ s P hu.rapid (R q h) (R q h)).symm
  have N : nq (embed 2 u) = ∫ x, u x^2 := by simp only [sq]; /-> ⊢ nq (embed 2 u) = ∫ (x : C3), u x * u x -/ exact inner_embed P hu.rapid hu.rapid
  have B := sum_le_sum (s := (hydrogenShells 2).erase 0) (f := fun q => (bohrLevel Z 2-bohrLevel Z (q.2.2+q.1))*spinRdm₁ 2 u 0 (H q) (H q)) (g := fun _ => 5/72*Z^2*(nq (create 0 (H 0) (embed 2 u))+nq (create 1 (H 0) (embed 2 u))))  fun q hq => by
    --> q : ℕ × ℤ × ℕ;  hq : q ∈ (hydrogenShells 2).erase 0
    --> ⊢ (bohrLevel Z 2 - bohrLevel Z (q.2.2 + q.1)) * spinRdm₁ 2 u 0 (H q) (H q) ≤ 5 / 72 * Z ^ 2 * (nq ((create 0 (H 0)) (embed 2 u)) + nq ((create 1 (H 0)) (embed 2 u)))
    obtain ⟨a,b⟩ := mem_erase.1 hq
    --> a : q ≠ 0;  b : q ∈ hydrogenShells 2
    have c := car3 (R 0 z) (R q b) (by simp [O _ _ z z]) (by simp [O _ _ b b]) (by simp [O _ _ b z,a]) (embed 2 u)
    --> c : nq ((destroy 0 (H q)) (embed 2 u)) ≤ nq ((create 0 (H 0)) (embed 2 u)) + nq ((create 1 (H 0)) (embed 2 u)) + nq ((destroy 1 (H 0)) ((destroy 0 (H 0)) ((destroy 0 (H q)) (embed 2 u))))
    have e : destroy 1 (H 0) (destroy 0 (H 0) (destroy 0 (H q) (embed 2 u))) = 0 := by
      ext n y; rcases n with _|n
      --> y : Fin 0 → Label × Space
      --> ⊢ Vec.part ((destroy 1 (H 0)) ((destroy 0 (H 0)) ((destroy 0 (H q)) (embed 2 u)))) 0 y = Vec.part 0 0 y
      · rw [Subsingleton.elim y default]; /-> ⊢ Vec.part … 0 default = Vec.part 0 0 default -/ exact h q hq
      --> n : ℕ;  y : Fin (n + 1) → Label × Space
      --> ⊢ Vec.part ((destroy 1 (H 0)) …) (n + 1) y = Vec.part 0 (n + 1) y
      refine congrFun (des0 (k:=0) (des0 (des0 (fun n hn => ?_) _) _) _ _ (by omega)) y
      --> y : Fin (n✝ + 1) → Label × Space;  hn : n > 0 + 1 + 1 + 1  ⊢ Vec.part (embed 2 u) n = 0
      ext; /-> x✝ : Fin n → Label × Space  ⊢ Vec.part (embed 2 u) n x✝ = 0 x✝ -/ simp [embed,part_place (tame hu.rapid),show n ≠ 3 by omega]
    rw [e,show nq 0 = 0 from inner_zero_left _,add_zero] at c
    --> c : nq ((destroy 0 (H q)) (embed 2 u)) ≤ nq ((create 0 (H 0)) (embed 2 u)) + nq ((create 1 (H 0)) (embed 2 u))
    rw [D 0 q b,(by decide : ∀ q ∈ (hydrogenShells 2).erase 0, q.2.2+q.1 = 1) q hq,show bohrLevel Z 2-bohrLevel Z 1 = 5/72*Z^2 by simp only [bohrLevel]; push_cast; ring]; /-> ⊢ 5 / 72 * Z ^ 2 * nq ((destroy 0 (H q)) (embed 2 u)) ≤ … -/ gcongr
  --> B : ∑ i ∈ (hydrogenShells 2).erase 0, (bohrLevel Z 2 - bohrLevel Z (i.2.2 + i.1)) * spinRdm₁ 2 u 0 (H i) (H i) ≤ ∑ i ∈ (hydrogenShells 2).erase 0, 5 / 72 * Z ^ 2 * (nq ((create 0 (H 0)) (embed 2 u)) + nq ((create 1 (H 0)) (embed 2 u)))
  rw [sum_const,show ((hydrogenShells 2).erase 0).card = 4 by decide,sum_erase_eq_sub z] at B
  --> B : ∑ x ∈ hydrogenShells 2, (bohrLevel Z 2 - bohrLevel Z (x.2.2 + x.1)) * spinRdm₁ 2 u 0 (H x) (H x) - (bohrLevel Z 2 - bohrLevel Z (0.2.2 + 0.1)) * spinRdm₁ 2 u 0 (H 0) (H 0) ≤ 4 • (5 / 72 * Z ^ 2 * …)
  simp +contextual only [ite_mul,zero_mul,sum_ite_eq,if_true] at A
  --> A : (↑(spinCount 3 2 0) * bohrLevel Z 2 * ∫ (x : Config 3), u x ^ 2) - ∑ x ∈ hydrogenShells 2, (bohrLevel Z 2 - bohrLevel Z (x.2.2 + x.1)) * spinRdm₁ 2 u 0 (H x) (H x) + ((↑(spinCount 3 2 1) * bohrLevel Z 1 * ∫ (x : Config 3), u x ^ 2) - ∑ x ∈ hydrogenShells 1, (bohrLevel Z 1 - bohrLevel Z (x.2.2 + x.1)) * spinRdm₁ 2 u 1 (H x) (H x)) ≤ ∑ i, ((∫ (x : Config 3), gradSqOf i u x) / 2 + ∫ (x : Config 3), -Z / ‖x i‖ * u x ^ 2)
  rw [show hydrogenShells 1 = {0} by decide,sum_singleton] at A
  --> A : … + (… - (bohrLevel Z 1 - bohrLevel Z (0.2.2 + 0.1)) * spinRdm₁ 2 u 1 (H 0) (H 0)) ≤ …
  generalize ∑ q ∈ hydrogenShells 2, (_:ℝ) = S at A B
  --> S : ℝ
  --> A : (↑(spinCount 3 2 0) * bohrLevel Z 2 * ∫ (x : Config 3), u x ^ 2) - S + ((↑(spinCount 3 2 1) * bohrLevel Z 1 * ∫ (x : Config 3), u x ^ 2) - (bohrLevel Z 1 - bohrLevel Z (0.2.2 + 0.1)) * spinRdm₁ 2 u 1 (H 0) (H 0)) ≤ ∑ i, ((∫ (x : Config 3), gradSqOf i u x) / 2 + ∫ (x : Config 3), -Z / ‖x i‖ * u x ^ 2)
  --> B : S - (bohrLevel Z 2 - bohrLevel Z (0.2.2 + 0.1)) * spinRdm₁ 2 u 0 (H 0) (H 0) ≤ 4 • (5 / 72 * Z ^ 2 * (nq ((create 0 (H 0)) (embed 2 u)) + nq ((create 1 (H 0)) (embed 2 u))))
  have c (s) := car (R 0 z) (by simp [O _ _ z z]) s (embed 2 u)
  --> c : ∀ (s : ℕ), nq ((create s (H 0)) (embed 2 u)) + nq ((destroy s (H 0)) (embed 2 u)) = nq (embed 2 u)
  have p (s) := mul_nonneg (sq_nonneg Z) (nq0 (create s (H 0) (embed 2 u)))
  --> p : ∀ (s : ℕ), 0 ≤ Z ^ 2 * nq ((create s (H 0)) (embed 2 u))
  rw [D _ 0 z,eq_sub_of_add_eq' (c _),N] at A B
  --> A : … + (… - … * ((∫ (x : C3), u x ^ 2) - nq ((create 1 (H 0)) (embed 2 u)))) ≤ …
  --> B : S - … * ((∫ (x : C3), u x ^ 2) - nq ((create 0 (H 0)) (embed 2 u))) ≤ …
  norm_num [bohrLevel,spinCount] at A B
  --> A : (2 * (-(Z / 3) ^ 2 / 2) * ∫ (x : Config 3), u x ^ 2) - S + ((-(Z / 2) ^ 2 / 2 * ∫ (x : Config 3), u x ^ 2) - (-(Z / 2) ^ 2 / 2 - -Z ^ 2 / 2) * …) ≤ …
  --> B : S ≤ 4 * … + (-(Z / 3) ^ 2 / 2 - -Z ^ 2 / 2) * ((∫ (x : C3), u x ^ 2) - nq ((create 0 (H 0)) (embed 2 u)))
  linarith [p 0,p 1]
end
abbrev Ad := Admits (Pauli (N:=3) 2)
def BF (E : ℝ) (f g : C3 → ℝ) := form Sys f g-E*∫ x, f x*g x
lemma isBF (E) : IsForm Trial (BF E) := (isL2Form_form Wp).shift E
lemma adS : IsSubspace Ad := (isL2Form_admits Wp (sector_pauli 2).subspace).toIsForm.toIsSubspace
lemma adT {f} (h : Ad f) : Trial f := h.choose_spec.1.trial
lemma count {E : ℝ} (hE : E ≤ -1342.735) : IndexLE Ad (fun u => BF E u u-(∫ x, WW x*u x^2)/101) 4 := by
  have w : Weight fun x => -(1/101)*WW x := by fun_prop
  have e {u} (h : Trial u) : form (Sys.perturb fun x => -(1/101)*WW x) u u = Sys.energy u-(∫ x, WW x*u x^2)/101 := by
    rw [form_self,energy_perturb Wp w h]; simp only [mean,mul_assoc,integral_const_mul]; /-> ⊢ Sys.energy u + -(1 / 101) * ∫ (a : Fin 3 → Space), WW a * u a ^ 2 = … -/ ring
  obtain ⟨l,h⟩ := count0 (Z := 3535/97.2678) (by norm_num)
  --> l : (C3 → ℝ) →ₗ[ℝ] Fin 4 → ℝ
  --> h : ∀ (f : C3 → ℝ), (fun u => Test u ∧ Pauli 2 u) f → l f = 0 → 0 ≤ (fun u => ∑ i, ((∫ (x : Config 3), gradSqOf i u x) / 2 + ∫ (x : C3), -(3535 / 97.2678) / ‖x i‖ * u x ^ 2) + 19 / 18 * (3535 / 97.2678) ^ 2 * ∫ (x : C3), u x ^ 2) f
  obtain ⟨l,h⟩ := fewBelow_admits (S := Sys.perturb fun x => -(1/101)*WW x) (ρ := E) (Wp.add w) (sector_pauli 2).subspace ⟨l,fun u hu z => by
    --> u : Config 3 → ℝ;  hu : (fun ψ => Test ψ ∧ Pauli 2 ψ) u;  z : l u = 0
    --> ⊢ 0 ≤ (fun f => form (Sys.perturb fun x => -(1 / 101) * WW x) f f - E * ∫ (x : Config 3), f x ^ 2) u
    have a := h u hu z; have t := hu.1.trial; have b := hardyW hu.1
    --> a : 0 ≤ (fun u => ∑ i, ((∫ (x : Config 3), gradSqOf i u x) / 2 + ∫ (x : C3), -(3535 / 97.2678) / ‖x i‖ * u x ^ 2) + 19 / 18 * (3535 / 97.2678) ^ 2 * ∫ (x : C3), u x ^ 2) u
    --> t : Trial u;  b : ∫ (x : C3), WW x * u x ^ 2 ≤ 1.8661 * ∑ i, ∫ (x : Config 3), gradSqOf i u x
    have c : ∑ i, ∫ x, -35/‖x i‖*u x^2 ≤ ∫ x, Sys.potential x*u x^2 := by
      rw [← integral_finsetSum _ fun _ _ => by fun_prop]
      --> ⊢ ∫ (a : Config 3), ∑ i, -35 / ‖a i‖ * u a ^ 2 ≤ ∫ (x : Fin 3 → Space), Sys.potential x * u x ^ 2
      refine integral_mono (by fun_prop) (Wp.mul_rapid (by fun_prop)).integrable fun x => ?_
      --> x : Config 3  ⊢ ∑ i, -35 / ‖x i‖ * u x ^ 2 ≤ Sys.potential x * u x ^ 2
      simp only [pot_eq,sum_mul]; gcongr; /-> i : Fin 3;  a✝ : i ∈ univ  ⊢ -35 / ‖x i‖ ≤ 1 / ds x i + -35 / ‖x i‖ -/ simp [ds]
    have n := mul_le_mul_of_nonneg_right hE (show 0 ≤ ∫ x, u x^2 by positivity)
    --> n : E * ∫ (x : Config 3), u x ^ 2 ≤ -1342.735 * ∫ (x : Config 3), u x ^ 2
    dsimp only; rw [e t,energy_eq Wp t]
    --> ⊢ 0 ≤ (∑ i, (∫ (x : Config 3), gradSqOf i u x) / (2 * Sys.mass i) + ∫ (x : Fin 3 → Space), Sys.potential x * u x ^ 2) - (∫ (x : C3), WW x * u x ^ 2) / 101 - E * ∫ (x : Config 3), u x ^ 2
    simp only [Fin.sum_univ_three,show ∀ i, Sys.mass i = 1 from fun _ => rfl,div_eq_mul_inv,mul_assoc,integral_const_mul] at a b c ⊢
    --> a : 0 ≤ ((∫ (x : Config 3), gradSqOf 0 u x) * 2⁻¹ + -(3535 * 97.2678⁻¹) * ∫ (a : C3), ‖a 0‖⁻¹ * u a ^ 2) + ((∫ (x : Config 3), gradSqOf 1 u x) * 2⁻¹ + -(3535 * 97.2678⁻¹) * ∫ (a : C3), ‖a 1‖⁻¹ * u a ^ 2) + ((∫ (x : Config 3), gradSqOf 2 u x) * 2⁻¹ + -(3535 * 97.2678⁻¹) * ∫ (a : C3), ‖a 2‖⁻¹ * u a ^ 2) + 19 * (18⁻¹ * ((3535 * 97.2678⁻¹) ^ 2 * ∫ (x : C3), u x ^ 2))
    --> b : ∫ (x : C3), WW x * u x ^ 2 ≤ 1.8661 * (((∫ (x : Config 3), gradSqOf 0 u x) + ∫ (x : Config 3), gradSqOf 1 u x) + ∫ (x : Config 3), gradSqOf 2 u x)
    --> c : ((-35 * ∫ (a : Config 3), ‖a 0‖⁻¹ * u a ^ 2) + -35 * ∫ (a : Config 3), ‖a 1‖⁻¹ * u a ^ 2) + -35 * ∫ (a : Config 3), ‖a 2‖⁻¹ * u a ^ 2 ≤ …
    --> ⊢ 0 ≤ ((∫ (x : Config 3), gradSqOf 0 u x) * (2 * 1)⁻¹ + (∫ (x : Config 3), gradSqOf 1 u x) * (2 * 1)⁻¹ + (∫ (x : Config 3), gradSqOf 2 u x) * (2 * 1)⁻¹ + …) - (∫ (x : C3), WW x * u x ^ 2) * 101⁻¹ - E * ∫ (x : Config 3), u x ^ 2
    norm_num at a b c ⊢
    --> a : 0 ≤ (∫ (x : Config 3), gradSqOf 0 u x) * (1 / 2) + -(2525000 / 69477 * ∫ (a : C3), ‖a 0‖⁻¹ * u a ^ 2) + ((∫ (x : Config 3), gradSqOf 1 u x) * (1 / 2) + -(2525000 / 69477 * ∫ (a : C3), ‖a 1‖⁻¹ * u a ^ 2)) + ((∫ (x : Config 3), gradSqOf 2 u x) * (1 / 2) + -(2525000 / 69477 * ∫ (a : C3), ‖a 2‖⁻¹ * u a ^ 2)) + 19 * (1 / 18 * (6375625000000 / 4827053529 * ∫ (x : C3), u x ^ 2))
    --> b : ∫ (x : C3), WW x * u x ^ 2 ≤ 18661 / 10000 * …
    --> c : -(35 * ∫ (a : Config 3), ‖a 0‖⁻¹ * u a ^ 2) ≤ ((∫ (x : Fin 3 → Space), Sys.potential x * u x ^ 2) + 35 * ∫ (a : Config 3), ‖a 2‖⁻¹ * u a ^ 2) + 35 * ∫ (a : Config 3), ‖a 1‖⁻¹ * u a ^ 2
    --> ⊢ E * ∫ (x : Config 3), u x ^ 2 ≤ ((∫ (x : Config 3), gradSqOf 0 u x) * (1 / 2) + (∫ (x : Config 3), gradSqOf 1 u x) * (1 / 2) + (∫ (x : Config 3), gradSqOf 2 u x) * (1 / 2) + …) - (∫ (x : C3), WW x * u x ^ 2) * (1 / 101)
    linarith [show 0 ≤ ∫ x, u x^2 by positivity]⟩
  --> h✝ : ∀ (f : C3 → ℝ), (fun u => Test u ∧ Pauli 2 u) f → l✝ f = 0 → 0 ≤ (fun u => ∑ i, ((∫ (x : Config 3), gradSqOf i u x) / 2 + ∫ (x : C3), -(3535 / 97.2678) / ‖x i‖ * u x ^ 2) + 19 / 18 * (3535 / 97.2678) ^ 2 * ∫ (x : C3), u x ^ 2) f
  --> l : (Config 3 → ℝ) →ₗ[ℝ] Fin 4 → ℝ
  --> h : ∀ (f : Config 3 → ℝ), Admits (Pauli 2) f → l f = 0 → 0 ≤ (fun f => form (Sys.perturb fun x => -(1 / 101) * WW x) f f - E * ∫ (x : Config 3), f x ^ 2) f
  refine ⟨l,fun u hu z => (h u hu z).trans_eq ?_⟩
  --> u : Config 3 → ℝ;  hu : Ad u;  z : l u = 0
  --> ⊢ (fun f => form (Sys.perturb fun x => -(1 / 101) * WW x) f f - E * ∫ (x : Config 3), f x ^ 2) u = … u
  simp only [e (adT hu),BF,form_self Sys,← sq]; /-> ⊢ Sys.energy u - (∫ (x : C3), WW x * u x ^ 2) / 101 - E * ∫ (x : Config 3), u x ^ 2 = (Sys.energy u - E * ∫ (x : C3), u x ^ 2) - (∫ (x : C3), WW x * u x ^ 2) / 101 -/ ring
lemma lehm {E : ℝ} (hE : E ≤ -1342.735) (v : (ℝ×Space) →ₗ[ℝ] C3 → ℝ) (ad : ∀ c, Ad (v c))
    (h : ∀ c ≠ 0, ∀ g, Trial g → 2*BF E (v c) g < BF E (v c) (v c)+(∫ x, WW x*g x^2)/101) : E ≤ quantity := by
  refine (regular_molecule 3 2 nuclei).le_groundEnergy_iff.2 fun f hf P => ?_
  --> f : (Fin 3 → Space) → ℝ;  hf : Test f;  P : (molecule 3 2 nuclei).Allowed f
  --> ⊢ E * ∫ (x : Fin 3 → Space), f x ^ 2 ≤ (molecule 3 2 nuclei).energy f
  obtain ⟨l,k⟩ := count hE
  --> l : (Config 3 → ℝ) →ₗ[ℝ] Fin 4 → ℝ
  --> k : ∀ (f : Config 3 → ℝ), Ad f → l f = 0 → 0 ≤ (fun u => BF E u u - (∫ (x : C3), WW x * u x ^ 2) / 101) f
  obtain ⟨⟨t,c⟩,z,n⟩ := Submodule.exists_mem_ne_zero_of_ne_bot (LinearMap.ker_ne_bot_of_finrank_lt (f := l ∘ₗ (LinearMap.toSpanSingleton ℝ _ f).coprod v) (by simp))
  --> t : ℝ;  c : ℝ × Space
  --> z : (t, c) ∈ (l ∘ₗ (LinearMap.toSpanSingleton ℝ ((Fin 3 → Space) → ℝ) f).coprod v).ker
  --> n : (t, c) ≠ 0
  have A := adS.closed t f _ (hf.admits P) (ad c)
  --> A : Ad (t • f + v c)
  have a := k _ A z
  --> a : 0 ≤ (fun u => BF E u u - (∫ (x : C3), WW x * u x ^ 2) / 101) (t • f + v c)
  have tf := hf.trial; have tv := adT (ad c); have B := isBF E
  --> tf : Trial f;  tv : Trial (v c);  B : IsForm Trial (BF E)
  have e1 := B.linear _ tv t _ _ tf tv
  --> e1 : BF E (v c) (t • f + v c) = t * BF E (v c) f + BF E (v c) (v c)
  have e2 : BF E (t•f+v c) (t•f+v c) = t^2*BF E f f+2*t*BF E (v c) f+BF E (v c) (v c) := by
    rw [B.linear _ (adT A) t _ _ tf tv,B.symm _ _ (adT A) tf,B.symm _ _ (adT A) tv,e1,B.linear _ tf t _ _ tf tv,B.symm _ _ tf tv]; /-> ⊢ t * (t * BF E f f + BF E (v c) f) + (t * BF E (v c) f + BF E (v c) (v c)) = … -/ ring
  suffices 0 ≤ BF E f f by simpa [BF,form_self,sq] using this
  by_contra! m
  --> m : BF E f f < 0  ⊢ False
  dsimp only at a
  --> a : 0 ≤ BF E (t • f + v c) (t • f + v c) - (∫ (x : C3), WW x * (t • f + v c) x ^ 2) / 101
  rcases eq_or_ne c 0 with rfl|c0
  --> z : (t, 0) ∈ (l ∘ₗ (LinearMap.toSpanSingleton ℝ ((Fin 3 → Space) → ℝ) f).coprod v).ker
  --> n : (t, 0) ≠ 0;  A : Ad (t • f + v 0)
  --> a : 0 ≤ BF E (t • f + v 0) (t • f + v 0) - (∫ (x : C3), WW x * (t • f + v 0) x ^ 2) / 101
  --> tv : Trial (v 0);  e1 : BF E (v 0) (t • f + v 0) = t * BF E (v 0) f + BF E (v 0) (v 0)
  --> e2 : BF E (t • f + v 0) (t • f + v 0) = t ^ 2 * BF E f f + 2 * t * BF E (v 0) f + BF E (v 0) (v 0)
  · have t0 : 0 < t^2 := by have : t ≠ 0 := by { simpa using n }; positivity
    have b (g) : BF E (v 0) g = 0 := by simp [BF,form,pd]
    have : 0 ≤ ∫ x, WW x*(t•f+v 0) x^2 := integral_nonneg fun x => by dsimp [WW,HW,rh]; /-> x : C3  ⊢ 0 ≤ (∑ i, (1 / (‖(lc (wa i)) x‖ * √(‖(lc (wa i)) x‖ ^ 2 + ‖(lc (wb i)) x‖ ^ 2)) + 0.5774 * (1 / (‖(lc (wa i)) x‖ * √(‖(lc (wa i)) x‖ ^ 2 + ‖(lc (wc i)) x‖ ^ 2))))) * (t * f x + v 0 x) ^ 2 -/ positivity
    rw [e2,b,b] at a; /-> a : 0 ≤ t ^ 2 * BF E f f + 2 * t * 0 + 0 - (∫ (x : C3), WW x * (t • f + v 0) x ^ 2) / 101 -/ nlinarith
  --> c0 : c ≠ 0
  · nlinarith [h c c0 _ (adT A),sq_nonneg t]
end Br
end
end

-- Module Ham
section
noncomputable section
namespace Br
open QM Numerics Finset Real Filter Topology
set_option maxHeartbeats 1000000
def Jet (v : C3) (f g h : C3 → ℝ) := ∀ x, Pos x → ContDiffAt ℝ 2 f x ∧ HasDerivAt (fun t : ℝ => f (x+t•v)) (g x) 0 ∧ HasDerivAt (fun t : ℝ => g (x+t•v)) (h x) 0
lemma Jet.pd2 {v f g h} (j : Jet v f g h) {x} (p : Pos x) : pd v (pd v f) x = h x := by
  have o : ∀ᶠ y in 𝓝 x, Pos y := eventually_all.2 fun i => (continuousAt_const.eventually_lt (g := fun y : C3 => ‖y i‖) (continuous_apply i).norm.continuousAt (p i).1).and (continuousAt_const.eventually_lt (cds i).continuousAt (p i).2)
  refine pd_of_line ((((j x p).1.fderiv_right (m:=1) (by norm_num)).differentiableAt (by simp)).clm_apply (differentiableAt_const v)) ((j x p).2.2.congr_of_eventuallyEq ?_)
  --> ⊢ (fun t => pd v f (x + t • v)) =ᶠ[𝓝 0] fun t => g (x + t • v)
  have t : Tendsto (fun t : ℝ => x+t•v) (𝓝 0) (𝓝 x) := Continuous.tendsto' (by fun_prop) _ _ (by simp)
  exact (t.eventually o).mono fun t p => pd_of_line ((j _ p).1.differentiableAt (by simp)) (j _ p).2.1
def LJ (v : C3) (f g h : C3 → ℝ) := ∀ x, Pos x → ContDiffAt ℝ 2 f x ∧ HasDerivAt (fun t : ℝ => f (x+t•v)) (f x*g x) 0 ∧ HasDerivAt (fun t : ℝ => g (x+t•v)) (h x) 0
lemma LJ.prod {ι} [DecidableEq ι] {v} {f g h : ι → C3 → ℝ} (j : ∀ a, LJ v (f a) (g a) (h a)) (s : Finset ι) : LJ v (fun x => ∏ a ∈ s, f a x) (fun x => ∑ a ∈ s, g a x) fun x => ∑ a ∈ s, h a x := fun x p =>
  ⟨contDiffAt_prod fun a _ => (j a x p).1,(HasDerivAt.fun_finsetProd fun a _ => (j a x p).2.1).congr_deriv (by
    --> ⊢ ∑ i ∈ s, (∏ j ∈ s.erase i, f j (x + 0 • v)) • (f i x * g i x) = (fun x => ∏ a ∈ s, f a x) x * (fun x => ∑ a ∈ s, g a x) x
    simp only [zero_smul,add_zero,mul_sum]; exact sum_congr rfl fun a h => by rw [← prod_erase_mul _ _ h]; simp [mul_assoc]),.fun_sum fun a _ => (j a x p).2.2⟩
lemma LJ.aff {v f g h} (j : LJ v f g h) (b : ℝ) (L : C3 →L[ℝ] ℝ) : Jet v (fun x => (b+L x)*f x) (fun x => L v*f x+(b+L x)*(f x*g x)) fun x => f x*(2*L v*g x+(b+L x)*(g x^2+h x)) := fun x p => by
  --> ⊢ ContDiffAt ℝ 2 (fun x => (b + L x) * f x) x ∧ HasDerivAt (fun t => (fun x => (b + L x) * f x) (x + t • v)) ((fun x => L v * f x + (b + L x) * (f x * g x)) x) 0 ∧ HasDerivAt (fun t => (fun x => L v * f x + (b + L x) * (f x * g x)) (x + t • v)) ((fun x => f x * (2 * L v * g x + (b + L x) * (g x ^ 2 + h x))) x) 0
  obtain ⟨c,d,e⟩ := j x p
  --> c : ContDiffAt ℝ 2 f x;  d : HasDerivAt (fun t => f (x + t • v)) (f x * g x) 0
  --> e : HasDerivAt (fun t => g (x + t • v)) (h x) 0
  have l : HasDerivAt (fun t : ℝ => b+L (x+t•v)) (L v) 0 := by simpa using (hasDerivAt_id (0:ℝ)).mul_const (L v)
  exact ⟨(contDiffAt_const.add L.contDiff.contDiffAt).mul c,(l.fun_mul d).congr_deriv (by simp),((d.const_mul _).fun_add (l.fun_mul (d.fun_mul e))).congr_deriv (by simp; /-> ⊢ L v * (f x * g x) + (L v * (f x * g x) + (b + L x) * (f x * g x * g x + f x * h x)) = … -/ ring)⟩
def w6 : Fin 6 → Fin 3 → ℝ := ![![1,0,0],![0,1,0],![0,0,1],![0,1,-1],![1,0,-1],![1,-1,0]]
lemma lc6 (a x) : lc (w6 a) x = ![x 0,x 1,x 2,dv x 0,dv x 1,dv x 2] a := by
  fin_cases a <;> simp [lc_eq,w6,Fin.sum_univ_three,dv,sub_eq_add_neg]
lemma LJb (a : Fin 6) (n : ℕ) (α : ℝ) (i k) : LJ (unitOf i k) (fun x => ‖lc (w6 a) x‖^n*rexp (-α*‖lc (w6 a) x‖)) (fun x => w6 a i*(n/‖lc (w6 a) x‖^2-α/‖lc (w6 a) x‖)*lc (w6 a) x k) fun x => w6 a i^2*((n/‖lc (w6 a) x‖^2-α/‖lc (w6 a) x‖)+(α/‖lc (w6 a) x‖^3-2*n/‖lc (w6 a) x‖^4)*lc (w6 a) x k^2) := fun x P => by
  have p : 0 < ‖lc (w6 a) x‖ := by rw [lc6]; fin_cases a; /-> ⊢ 0 < ‖![x 0, x 1, x 2, dv x 0, dv x 1, dv x 2] ((fun i => i) ⟨0, ⋯⟩)‖ -/ exacts [(P 0).1,(P 1).1,(P 2).1,(P 0).2,(P 1).2,(P 2).2]
  generalize w6 a = w at *
  --> w : Fin 3 → ℝ;  p : 0 < ‖(lc w) x‖  ⊢ (long)
  have p' : 0 < ‖lc w (x+(0:ℝ)•unitOf i k)‖ := by simpa using p
  have l := (dlin w x (unitOf i k) 0).congr_deriv (lc_un ..)
  --> l : HasDerivAt (fun t => (lc w) (x + t • unitOf i k)) (w i • unit k) 0  ⊢ (long)
  have r := dnm l p'
  --> r : HasDerivAt (fun t => ‖(lc w) (x + t • unitOf i k)‖) (w i * ((lc w) (x + 0 • unitOf i k)).ofLp k / ‖(lc w) (x + 0 • unitOf i k)‖) 0
  --> ⊢ (long)
  have c : ContDiffAt ℝ 2 (fun x => ‖lc w x‖) x := (lc w).contDiff.contDiffAt.norm ℝ (norm_pos_iff.1 p)
  refine ⟨(c.pow n).mul (contDiffAt_const.mul c).exp,((r.fun_pow n).fun_mul (r.const_mul _).exp).congr_deriv ?_,(((((hasDerivAt_const _ _).fun_div (r.fun_pow 2) (by positivity)).fun_sub ((hasDerivAt_const _ _).fun_div r p'.ne')).const_mul _).fun_mul (dco l)).congr_deriv ?_⟩
  all_goals simp only [zero_smul,add_zero]
  --> ⊢ ↑n * ‖(lc w) x‖ ^ (n - 1) * (w i * ((lc w) x).ofLp k / ‖(lc w) x‖) * rexp (-α * ‖(lc w) x‖) + ‖(lc w) x‖ ^ n * (rexp (-α * ‖(lc w) x‖) * (-α * (w i * ((lc w) x).ofLp k / ‖(lc w) x‖))) = ‖(lc w) x‖ ^ n * rexp (-α * ‖(lc w) x‖) * (w i * (↑n / ‖(lc w) x‖ ^ 2 - α / ‖(lc w) x‖) * ((lc w) x).ofLp k)
  · rcases n with _|n <;> push_cast <;> field_simp <;> ring
  --> ⊢ w i * ((0 * ‖(lc w) x‖ ^ 2 - ↑n * (↑2 * ‖(lc w) x‖ ^ (2 - 1) * (w i * ((lc w) x).ofLp k / ‖(lc w) x‖))) / (‖(lc w) x‖ ^ 2) ^ 2 - (0 * ‖(lc w) x‖ - α * (w i * ((lc w) x).ofLp k / ‖(lc w) x‖)) / ‖(lc w) x‖ ^ 2) * ((lc w) x).ofLp k + w i * (↑n / ‖(lc w) x‖ ^ 2 - α / ‖(lc w) x‖) * w i = w i ^ 2 * (↑n / ‖(lc w) x‖ ^ 2 - α / ‖(lc w) x‖ + (α / ‖(lc w) x‖ ^ 3 - 2 * ↑n / ‖(lc w) x‖ ^ 4) * ((lc w) x).ofLp k ^ 2)
  · push_cast; field_simp; /-> ⊢ w i * (((lc w) x).ofLp k * (0 * ‖(lc w) x‖ ^ 2 - w i * ↑n * 2 * ((lc w) x).ofLp k - ‖(lc w) x‖ * (0 * ‖(lc w) x‖ ^ 2 - w i * ((lc w) x).ofLp k * α)) + w i * ‖(lc w) x‖ ^ 2 * (↑n - ‖(lc w) x‖ * α)) = w i ^ 2 * (‖(lc w) x‖ ^ 2 * (↑n - ‖(lc w) x‖ * α) + ((lc w) x).ofLp k ^ 2 * (‖(lc w) x‖ * α - ↑n * 2)) -/ ring
def SS (k s : ℕ) (E : ℝ) (α : Fin 3 → ℝ) (e l : Fin 3 → ℕ) := sten k s E (α 0) (α 1) (α 2) (e 0) (e 1) (e 2) (l 0) (l 1) (l 2)
def SM (k : ℕ) (E : ℝ) (α : Fin 3 → ℝ) (e l : Fin 3 → ℕ) (x : C3) := ∑ s ∈ range 34, SS k s E α e l*(mon α e l x*mon 0 (fun i => sh s i) (fun i => sh s (3+i)) x/DD x)
section
variable (E : ℝ) (α : Fin 3 → ℝ) (e l : Fin 3 → ℕ) {x : C3} (p : Pos x)
def GG (x : C3) (i : Fin 3) : Space := ∑ a, (w6 a i*((![e 0,e 1,e 2,l 0,l 1,l 2] a:ℕ)/‖lc (w6 a) x‖^2-![α 0,α 1,α 2,0,0,0] a/‖lc (w6 a) x‖)) • lc (w6 a) x
def HH (x : C3) (i : Fin 3) : ℝ := ∑ a, w6 a i^2*((![e 0,e 1,e 2,l 0,l 1,l 2] a:ℕ)/‖lc (w6 a) x‖^2-2*![α 0,α 1,α 2,0,0,0] a/‖lc (w6 a) x‖)
include p
lemma lapm (b : ℝ) (c : Space) (i) : ContDiffAt ℝ 2 (fun x : C3 => (b+inner ℝ c (x 2))*mon α e l x) x ∧ lapOf i (fun x => (b+inner ℝ c (x 2))*mon α e l x) x = mon α e l x*(2*(if i = 2 then 1 else 0)*inner ℝ c (GG α e l x i)+(b+inner ℝ c (x 2))*(‖GG α e l x i‖^2+HH α e l x i)) := by
  have j (k) := (LJ.prod (fun a => LJb a (![e 0,e 1,e 2,l 0,l 1,l 2] a) (![α 0,α 1,α 2,0,0,0] a) i k) univ).aff b ((innerSL ℝ c).comp (.proj 2))
  have m (x) : ∏ a, ‖lc (w6 a) x‖^(![e 0,e 1,e 2,l 0,l 1,l 2] a)*rexp (-![α 0,α 1,α 2,0,0,0] a*‖lc (w6 a) x‖) = mon α e l x := by
    simp [Fin.prod_univ_six,lc6,mon,Fin.prod_univ_three,ds]; /-> ⊢ ‖x 0‖ ^ e 0 * rexp (-(α 0 * ‖x 0‖)) * (‖x 1‖ ^ e 1 * rexp (-(α 1 * ‖x 1‖))) * (‖x 2‖ ^ e 2 * rexp (-(α 2 * ‖x 2‖))) * ‖dv x 0‖ ^ l 0 * ‖dv x 1‖ ^ l 1 * ‖dv x 2‖ ^ l 2 = ‖x 0‖ ^ e 0 * ‖dv x 0‖ ^ l 0 * rexp (-(α 0 * ‖x 0‖)) * (‖x 1‖ ^ e 1 * ‖dv x 1‖ ^ l 1 * rexp (-(α 1 * ‖x 1‖))) * (‖x 2‖ ^ e 2 * ‖dv x 2‖ ^ l 2 * rexp (-(α 2 * ‖x 2‖))) -/ ring
  simp only [m,ContinuousLinearMap.comp_apply,ContinuousLinearMap.proj_apply,innerSL_apply_apply] at j
  refine ⟨(j 0 x p).1,?_⟩
  --> ⊢ lapOf i (fun x => (b + inner ℝ c (x 2)) * mon α e l x) x = mon α e l x * ((2 * if i = 2 then 1 else 0) * inner ℝ c (GG α e l x i) + (b + inner ℝ c (x 2)) * (‖GG α e l x i‖ ^ 2 + HH α e l x i))
  simp only [lapOf,(j _).pd2 p]; clear j m
  rw [← mul_sum,sum_add_distrib,← mul_sum,sum_add_distrib]; congr 2
  --> ⊢ ∑ x_1, 2 * inner ℝ c (unitOf i x_1 2) * ∑ x_2, w6 x_2 i * (↑(![e 0, e 1, e 2, l 0, l 1, l 2] x_2) / ‖(lc (w6 x_2)) x‖ ^ 2 - ![α 0, α 1, α 2, 0, 0, 0] x_2 / ‖(lc (w6 x_2)) x‖) * ((lc (w6 x_2)) x).ofLp x_1 = …
  · rw [PiLp.inner_apply c (GG ..),mul_sum]; refine sum_congr rfl fun k _ => ?_
    --> k : Fin 3;  x✝ : k ∈ univ
    --> ⊢ 2 * inner ℝ c (unitOf i k 2) * ∑ x_1, w6 x_1 i * (↑(![e 0, e 1, e 2, l 0, l 1, l 2] x_1) / ‖(lc (w6 x_1)) x‖ ^ 2 - ![α 0, α 1, α 2, 0, 0, 0] x_1 / ‖(lc (w6 x_1)) x‖) * ((lc (w6 x_1)) x).ofLp k = (2 * if i = 2 then 1 else 0) * inner ℝ (c.ofLp k) ((GG α e l x i).ofLp k)
    by_cases h : i = 2
    --> h : i = 2
    · simp [h,unitOf,unit,EuclideanSpace.inner_single_right,GG]; /-> ⊢ 2 * c.ofLp k * ∑ x_1, w6 x_1 2 * … * ((lc (w6 x_1)) x).ofLp k = 2 * ((∑ x_1, w6 x_1 2 * (↑(![e 0, e 1, e 2, l 0, l 1, l 2] x_1) / ‖(lc (w6 x_1)) x‖ ^ 2 - ![α 0, α 1, α 2, 0, 0, 0] x_1 / ‖(lc (w6 x_1)) x‖) * ((lc (w6 x_1)) x).ofLp k) * c.ofLp k) -/ ring
    --> h : ¬i = 2
    · simp [h,unitOf,Ne.symm h]
  congr 2
  --> ⊢ ∑ x_1, (∑ x_2, w6 x_2 i * (↑(![e 0, e 1, e 2, l 0, l 1, l 2] x_2) / ‖(lc (w6 x_2)) x‖ ^ 2 - ![α 0, α 1, α 2, 0, 0, 0] x_2 / ‖(lc (w6 x_2)) x‖) * ((lc (w6 x_2)) x).ofLp x_1) ^ 2 = ‖GG α e l x i‖ ^ 2
  · simp [EuclideanSpace.norm_sq_eq,GG]
  --> ⊢ ∑ x_1, ∑ x_2, w6 x_2 i ^ 2 * (↑(![e 0, e 1, e 2, l 0, l 1, l 2] x_2) / ‖(lc (w6 x_2)) x‖ ^ 2 - ![α 0, α 1, α 2, 0, 0, 0] x_2 / ‖(lc (w6 x_2)) x‖ + (![α 0, α 1, α 2, 0, 0, 0] x_2 / ‖(lc (w6 x_2)) x‖ ^ 3 - 2 * ↑(![e 0, e 1, e 2, l 0, l 1, l 2] x_2) / ‖(lc (w6 x_2)) x‖ ^ 4) * ((lc (w6 x_2)) x).ofLp x_1 ^ 2) = HH α e l x i
  rw [sum_comm]; refine sum_congr rfl fun a _ => ?_
  --> a : Fin 6;  x✝ : a ∈ univ
  --> ⊢ ∑ x_1, w6 a i ^ 2 * (↑(![e 0, e 1, e 2, l 0, l 1, l 2] a) / ‖(lc (w6 a)) x‖ ^ 2 - ![α 0, α 1, α 2, 0, 0, 0] a / ‖(lc (w6 a)) x‖ + (![α 0, α 1, α 2, 0, 0, 0] a / ‖(lc (w6 a)) x‖ ^ 3 - 2 * ↑(![e 0, e 1, e 2, l 0, l 1, l 2] a) / ‖(lc (w6 a)) x‖ ^ 4) * ((lc (w6 a)) x).ofLp x_1 ^ 2) = w6 a i ^ 2 * (↑(![e 0, e 1, e 2, l 0, l 1, l 2] a) / ‖(lc (w6 a)) x‖ ^ 2 - 2 * ![α 0, α 1, α 2, 0, 0, 0] a / ‖(lc (w6 a)) x‖)
  rw [← mul_sum,sum_add_distrib,← mul_sum]; simp only [Fin.sum_univ_three,← Sphere.norm_sq]; congr 1
  --> ⊢ … + (… - ![α 0, α 1, α 2, 0, 0, 0] a / ‖(lc (w6 a)) x‖) + (↑(![e 0, e 1, e 2, l 0, l 1, l 2] a) / ‖(lc (w6 a)) x‖ ^ 2 - ![α 0, α 1, α 2, 0, 0, 0] a / ‖(lc (w6 a)) x‖) + (![α 0, α 1, α 2, 0, 0, 0] a / ‖(lc (w6 a)) x‖ ^ 3 - 2 * ↑(![e 0, e 1, e 2, l 0, l 1, l 2] a) / ‖(lc (w6 a)) x‖ ^ 4) * ‖(lc (w6 a)) x‖ ^ 2 = ↑(![e 0, e 1, e 2, l 0, l 1, l 2] a) / ‖(lc (w6 a)) x‖ ^ 2 - …
  by_cases h : ‖lc (w6 a) x‖ = 0
  --> h : ‖(lc (w6 a)) x‖ = 0
  · simp [h]
  --> h : ¬‖(lc (w6 a)) x‖ = 0
  field_simp; /-> ⊢ (… - ‖(lc (w6 a)) x‖ * ![α 0, α 1, α 2, 0, 0, 0] a) * (1 + 1 + 1) + (‖(lc (w6 a)) x‖ * ![α 0, α 1, α 2, 0, 0, 0] a - … * 2) = … - ‖(lc (w6 a)) x‖ * ![α 0, α 1, α 2, 0, 0, 0] a * 2 -/ ring
lemma SM3 : SM 3 E α e l x = DD x*mon α e l x*(-(∑ i, (‖GG α e l x i‖^2+HH α e l x i))/2+Sys.potential x-E) := by
  obtain ⟨_,_⟩ := p 0; obtain ⟨_,_⟩ := p 1; obtain ⟨_,_⟩ := p 2
  --> left✝² : 0 < ‖x 0‖;  right✝² : 0 < ds x 0;  left✝¹ : 0 < ‖x 1‖;  right✝¹ : 0 < ds x 1
  --> left✝ : 0 < ‖x 2‖;  right✝ : 0 < ds x 2
  have I (i j : Fin 3) := real_inner_eq_norm_mul_self_add_norm_mul_self_sub_norm_sub_mul_self_div_two (x i) (x j)
  --> I : ∀ (i j : Fin 3), inner ℝ (x i) (x j) = (‖x i‖ * ‖x i‖ + ‖x j‖ * ‖x j‖ - ‖x i - x j‖ * ‖x i - x j‖) / 2
  have a : inner ℝ (x 1) (x 2) = (_-ds x 0*ds x 0)/2 := I 1 2
  --> a : inner ℝ (x 1) (x 2) = (‖x 1‖ * ‖x 1‖ + ‖x 2‖ * ‖x 2‖ - ds x 0 * ds x 0) / 2
  have b : inner ℝ (x 0) (x 2) = (_-ds x 1*ds x 1)/2 := I 0 2
  --> b : inner ℝ (x 0) (x 2) = (‖x 0‖ * ‖x 0‖ + ‖x 2‖ * ‖x 2‖ - ds x 1 * ds x 1) / 2
  have c : inner ℝ (x 0) (x 1) = (_-ds x 2*ds x 2)/2 := I 0 1
  --> c : inner ℝ (x 0) (x 1) = (‖x 0‖ * ‖x 0‖ + ‖x 1‖ * ‖x 1‖ - ds x 2 * ds x 2) / 2
  simp only [← real_inner_self_eq_norm_sq (GG ..)]
  --> ⊢ SM 3 E α e l x = DD x * mon α e l x * ((-∑ x_1, (inner ℝ (GG α e l x x_1) (GG α e l x x_1) + HH α e l x x_1)) / 2 + Sys.potential x - E)
  simp only [SM,GG,HH,lc6,pot_eq,Fin.sum_univ_three,Fin.sum_univ_six]
  generalize mon α e l x = M
  --> M : ℝ  ⊢ (long)
  simp only [w6,Matrix.cons_val,← ds.eq_1,zero_mul,zero_smul,add_zero,zero_add]
  simp only [dv,Matrix.cons_val,inner_add_left,inner_add_right,inner_sub_left,inner_sub_right,real_inner_smul_left,real_inner_smul_right,real_inner_comm (x 0) (x 1),real_inner_comm (x 0) (x 2),real_inner_comm (x 1) (x 2),a,b,c,real_inner_self_eq_norm_sq (x _)]
  simp [sum_range_succ,SS,sten,mon,Fin.prod_univ_three,sh,dg,DD]
  field_simp; ring
lemma SMp (c : Space) : ∑ i : Fin 3, inner ℝ c (x i)*SM i E α e l x = inner ℝ c (x 2)*SM 3 E α e l x-DD x*mon α e l x*inner ℝ c (GG α e l x 2) := by
  obtain ⟨_,_⟩ := p 0; obtain ⟨_,_⟩ := p 1; obtain ⟨_,_⟩ := p 2
  --> left✝² : 0 < ‖x 0‖;  right✝² : 0 < ds x 0;  left✝¹ : 0 < ‖x 1‖;  right✝¹ : 0 < ds x 1
  --> left✝ : 0 < ‖x 2‖;  right✝ : 0 < ds x 2
  simp only [SM,GG,lc6,Fin.sum_univ_three,Fin.sum_univ_six]
  generalize mon α e l x = M
  --> M : ℝ  ⊢ (long)
  simp only [w6,Matrix.cons_val,← ds.eq_1]
  simp [dv,inner_add_right,inner_sub_right,real_inner_smul_right,sum_range_succ,SS,sten,mon,Fin.prod_univ_three,sh,dg,DD]
  field_simp; ring
end
lemma tmon {α : Fin 3 → ℝ} (h : ∀ i, 0 < α i) (e l) : Trial (mon α e l) := by
  have : Trial fun x : C3 => ∏ i, rexp (-α i*‖x i‖) := Trial.prod (u := fun i (y : Space) => rexp (-α i*‖y‖)) fun i => by have := h i; /-> i : Fin 3;  this : 0 < α i  ⊢ Trial fun y => rexp (-α i * ‖y‖) -/ fun_prop (disch := positivity)
  unfold mon; simp only [prod_mul_distrib (g := fun i => rexp _)]
  --> ⊢ Trial fun x => (∏ x_1, ‖x x_1‖ ^ e x_1 * ds x x_1 ^ l x_1) * ∏ x_1, rexp (-α x_1 * ‖x x_1‖)
  exact this.tempered_mul (by unfold ds dv; /-> ⊢ Tempered fun x => ∏ x_1, ‖x x_1‖ ^ e x_1 * ‖x (![1, 0, 0] x_1) - x (![2, 2, 1] x_1)‖ ^ l x_1 -/ fun_prop)
def Sd (E : ℝ) (f R : C3 → ℝ) := Trial f ∧ ∀ u, Trial u → Integrable (fun x => R x/DD x*u x) ∧ BF E f u = ∫ x, R x/DD x*u x
lemma sdmon (E) {α : Fin 3 → ℝ} (h : ∀ i, 0 < α i) (e l) (b : ℝ) (c : Space) (w : Weight fun x => (b*SM 3 E α e l x+∑ i : Fin 3, inner ℝ c (x i)*SM i E α e l x)/DD x) :
    Sd E (fun x => (b+inner ℝ c (x 2))*mon α e l x) fun x => b*SM 3 E α e l x+∑ i : Fin 3, inner ℝ c (x i)*SM i E α e l x := by
  have ti (i : Fin 3) : Tempered fun x : C3 => inner ℝ c (x i) := .of_lipschitz ((innerSL ℝ c).comp (.proj i : C3 →L[ℝ] Space)).lipschitz
  have T : Trial fun x : C3 => (b+inner ℝ c (x 2))*mon α e l x := (tmon h e l).tempered_mul ((Tempered.const b).add (ti 2))
  have P {x : C3} (a : Apart [0] x) : Pos x := fun i => ⟨norm_pos_iff.2 (a.1 i 0 (by simp)),norm_pos_iff.2 (sub_ne_zero.2 (a.2 _ _ (by revert i; /-> x : C3;  a : Apart [0] x  ⊢ ∀ (i : Fin 3), ![1, 0, 0] i ≠ ![2, 2, 1] i -/ decide)))⟩
  refine ⟨T,fun u hu => ⟨(w.mul_rapid hu.rapid).integrable,?_⟩⟩
  --> u : C3 → ℝ;  hu : Trial u  ⊢ BF E … u = ∫ (x : C3), (fun x => …) x / DD x * u x
  rw [BF,green [0] Wp T hu (w.add (T.slow.const_mul E).weight) (fun x a => (lapm α e l (P a) b c 0).1) fun x a => ?_,sub_eq_iff_eq_add,← integral_const_mul,← integral_add (w.mul_rapid hu.rapid).integrable ((T.rapid.mul_slow hu.slow).integrable.const_mul E)]
  --> ⊢ ∫ (x : Config 3), ((b * SM 3 E α e l x + …) / DD x + E * ((b + inner ℝ c (x 2)) * mon α e l x)) * u x = ∫ (a : C3), (b * SM 3 E α e l a + ∑ i, inner ℝ c (a i) * SM (↑i) E α e l a) / DD a * u a + E * ((b + inner ℝ c (a 2)) * mon α e l a * u a)
  · congr 1; ext; /-> x✝ : Config 3  ⊢ ((b * SM 3 E α e l x✝ + ∑ i, inner ℝ c (x✝ i) * SM (↑i) E α e l x✝) / DD x✝ + E * ((b + inner ℝ c (x✝ 2)) * mon α e l x✝)) * u x✝ = (b * SM 3 E α e l x✝ + ∑ i, inner ℝ c (x✝ i) * SM (↑i) E α e l x✝) / DD x✝ * u x✝ + E * ((b + inner ℝ c (x✝ 2)) * mon α e l x✝ * u x✝) -/ ring
  --> x : Config 3;  a : Apart [0] x
  --> ⊢ -∑ i, lapOf i … x / (2 * Sys.mass i) + Sys.potential x * ((b + inner ℝ c (x 2)) * mon α e l x) = (b * SM 3 E α e l x + …) / DD x + E * ((b + inner ℝ c (x 2)) * mon α e l x)
  have p := P a
  --> p : Pos x
  have : 0 < DD x := prod_pos fun i _ => mul_pos (p i).1 (p i).2
  rw [SMp E α e l p,SM3 E α e l p]
  --> ⊢ … = (b * (DD x * mon α e l x * ((-∑ i, (‖GG α e l x i‖ ^ 2 + HH α e l x i)) / 2 + Sys.potential x - E)) + (inner ℝ c (x 2) * (DD x * mon α e l x * ((-∑ i, (‖GG α e l x i‖ ^ 2 + HH α e l x i)) / 2 + Sys.potential x - E)) - DD x * mon α e l x * inner ℝ c (GG α e l x 2))) / DD x + …
  simp [(lapm α e l p b c _).2,Fin.sum_univ_three,show ∀ i, Sys.mass i = 1 from fun _ => rfl]; field_simp; ring
lemma Sd.lin {E f R g S} (a : Sd E f R) (b : Sd E g S) (t : ℝ) : Sd E (fun x => t*f x+g x) fun x => t*R x+S x := by
  have B := isBF E; have T := B.closed t _ _ a.1 b.1
  --> B : IsForm Trial (BF E);  T : Trial (t • f + g)
  refine ⟨T,fun u hu => ?_⟩
  --> u : C3 → ℝ;  hu : Trial u
  --> ⊢ Integrable (fun x => (fun x => t * R x + S x) x / DD x * u x) volume ∧ BF E (fun x => t * f x + g x) u = ∫ (x : C3), (fun x => t * R x + S x) x / DD x * u x
  simp only [add_div,add_mul,mul_div_assoc,mul_assoc]
  --> ⊢ Integrable (fun x => t * (R x / DD x * u x) + S x / DD x * u x) volume ∧ BF E (fun x => t * f x + g x) u = ∫ (x : C3), t * (R x / DD x * u x) + S x / DD x * u x
  have i := (a.2 u hu).1.const_mul t
  --> i : Integrable (fun x => t * (R x / DD x * u x)) volume
  refine ⟨i.add (b.2 u hu).1,?_⟩
  --> ⊢ BF E (fun x => t * f x + g x) u = ∫ (x : C3), t * (R x / DD x * u x) + S x / DD x * u x
  rw [integral_add i (b.2 u hu).1,integral_const_mul,← (a.2 u hu).2,← (b.2 u hu).2,B.symm _ _ a.1 hu,B.symm _ _ b.1 hu]
  --> ⊢ BF E (fun x => t * f x + g x) u = t * BF E u f + BF E u g
  exact (B.symm _ _ T hu).trans (B.linear u hu t _ _ a.1 b.1)
lemma Sd.sum {ι} {E} {f R : ι → C3 → ℝ} (s : Finset ι) (c : ι → ℝ) (h : ∀ i ∈ s, Sd E (f i) (R i)) : Sd E (fun x => ∑ i ∈ s, c i*f i x) fun x => ∑ i ∈ s, c i*R i x := by
  induction s using Finset.cons_induction with
  --> h : ∀ i ∈ ∅, Sd E (f i) (R i)  ⊢ Sd E (fun x => ∑ i ∈ ∅, c i * f i x) fun x => ∑ i ∈ ∅, c i * R i x
  | empty => simp [Sd,BF,form,pd,Trial.zero]
  --> a : ι;  h✝ : a ∉ s
  --> ih : (∀ i ∈ s, Sd E (f i) (R i)) → Sd E (fun x => ∑ i ∈ s, c i * f i x) fun x => ∑ i ∈ s, c i * R i x
  --> h : ∀ i ∈ cons a s h✝, Sd E (f i) (R i)
  --> ⊢ Sd E (fun x => ∑ i ∈ cons a s h✝, c i * f i x) fun x => ∑ i ∈ cons a s h✝, c i * R i x
  | cons a s _ ih => simp only [sum_cons]; /-> ⊢ Sd E (fun x => c a * f a x + ∑ i ∈ s, c i * f i x) fun x => c a * R a x + ∑ i ∈ s, c i * R i x -/ exact (h a (by simp)).lin (ih fun i k => h i (by simp [k])) _
lemma Sd.cg {E f R g S} (a : Sd E f R) (e : ∀ x, f x = g x) (k : ∀ x, Pos x → R x = S x) : Sd E g S := by
  obtain rfl := funext e
  --> e : ∀ (x : C3), f x = f x  ⊢ Sd E f S
  refine ⟨a.1,fun u hu => ?_⟩
  --> u : C3 → ℝ;  hu : Trial u
  --> ⊢ Integrable (fun x => S x / DD x * u x) volume ∧ BF E f u = ∫ (x : C3), S x / DD x * u x
  have : (fun x => R x/DD x*u x) =ᵐ[volume] fun x => S x/DD x*u x := aePos.mono fun x p => by simp only [k x p]
  exact ⟨(a.2 u hu).1.congr this,(a.2 u hu).2.trans (integral_congr_ae this)⟩
lemma Sd.perm {E f R} (a : Sd E f R) (σ : P3') : Sd E (fun x => f (x∘σ)) fun x => R (x∘σ) := by
  refine ⟨a.1.comp (.perm σ),fun u hu => ?_⟩
  --> u : C3 → ℝ;  hu : Trial u
  --> ⊢ Integrable (fun x => (fun x => R (x ∘ ⇑σ)) x / DD x * u x) volume ∧ BF E (fun x => f (x ∘ ⇑σ)) u = ∫ (x : C3), (fun x => R (x ∘ ⇑σ)) x / DD x * u x
  obtain ⟨v,hv,rfl⟩ : ∃ v : C3 → ℝ, Trial v ∧ u = fun x => v (x∘σ) := ⟨_,hu.comp (.perm σ.symm),by simp [Function.comp_assoc]⟩
  --> ⊢ Integrable (fun x => (fun x => R (x ∘ ⇑σ)) x / DD x * (fun x => v (x ∘ ⇑σ)) x) volume ∧ (BF E (fun x => f (x ∘ ⇑σ)) fun x => v (x ∘ ⇑σ)) = ∫ (x : C3), (fun x => R (x ∘ ⇑σ)) x / DD x * (fun x => v (x ∘ ⇑σ)) x
  have D (x : C3) : DD (x∘σ) = DD x := by simp only [DD,ds_perm]; exact Equiv.prod_comp σ fun i => ‖x i‖*ds x i
  obtain ⟨i,e⟩ := a.2 v hv
  --> i : Integrable (fun x => R x / DD x * v x) volume;  e : BF E f v = ∫ (x : C3), R x / DD x * v x
  have j : Integrable fun x : C3 => R (x∘σ)/DD (x∘σ)*v (x∘σ) := (pe_mp σ).integrable_comp_of_integrable i
  rw [← integral_relabel σ] at e; simp only [D] at j e
  --> j : Integrable (fun x => R (x ∘ ⇑σ) / DD x * v (x ∘ ⇑σ)) volume
  --> e : BF E f v = ∫ (x : Config 3), R (x ∘ ⇑σ) / DD x * v (x ∘ ⇑σ)
  refine ⟨j,Eq.trans ?_ e⟩
  --> ⊢ (BF E (fun x => f (x ∘ ⇑σ)) fun x => v (x ∘ ⇑σ)) = BF E f v
  unfold BF; congr 1
  --> ⊢ (form Sys (fun x => f (x ∘ ⇑σ)) fun x => v (x ∘ ⇑σ)) = form Sys f v
  · rw [form,form]; symm; rw [← integral_relabel σ]; congr 1; ext x; congr 1
    --> x : Config 3
    --> ⊢ ∑ i, ∑ k, pd (unitOf i k) f (x ∘ ⇑σ) * pd (unitOf i k) v (x ∘ ⇑σ) / (2 * Sys.mass i) = ∑ i, ∑ k, pd (unitOf i k) (fun x => f (x ∘ ⇑σ)) x * pd (unitOf i k) (fun x => v (x ∘ ⇑σ)) x / (2 * Sys.mass i)
    · exact Fintype.sum_equiv σ _ _ fun i => by simp only [pd_relabel]; /-> i : Fin 3  ⊢ … = ∑ x_1, pd (unitOf i x_1) f (x ∘ ⇑σ) * pd (unitOf i x_1) v (x ∘ ⇑σ) / (2 * Sys.mass (σ i)) -/ rfl
    --> x : Config 3
    --> ⊢ Sys.potential (x ∘ ⇑σ) * (f (x ∘ ⇑σ) * v (x ∘ ⇑σ)) = Sys.potential x * (f (x ∘ ⇑σ) * v (x ∘ ⇑σ))
    · simp only [pot_eq,ds_perm]; congr 1; /-> ⊢ ∑ x_1, (1 / ds x (σ x_1) + -35 / ‖(x ∘ ⇑σ) x_1‖) = ∑ i, (1 / ds x i + -35 / ‖x i‖) -/ exact Fintype.sum_equiv σ _ _ fun _ => rfl
  --> ⊢ E * ∫ (x : C3), (fun x => f (x ∘ ⇑σ)) x * (fun x => v (x ∘ ⇑σ)) x = E * ∫ (x : C3), f x * v x
  · congr 1; /-> ⊢ ∫ (x : C3), (fun x => f (x ∘ ⇑σ)) x * (fun x => v (x ∘ ⇑σ)) x = ∫ (x : C3), f x * v x -/ exact integral_relabel σ fun x => f x*v x
end Br
end
end

-- Module Mid
section
noncomputable section
namespace Br
open QM Numerics Finset Real Filter Topology
set_option maxHeartbeats 1000000
def yy (z : ℕ) (σ : P3') := uu z (σ 0)-uu z (σ 1)
def Sy (z : ℕ) (f : C3 → ℝ) (x : C3) := ∑ σ : P3', yy z σ*f (x∘⇑σ⁻¹)
lemma Sd.sy {E f R} (h : Sd E f R) (z) : Sd E (Sy z f) (Sy z R) := Sd.sum _ _ fun _ _ => h.perm _
lemma Sy_sum {ι} (z) (s : Finset ι) (f : ι → C3 → ℝ) (x) : Sy z (fun x => ∑ i ∈ s, f i x) x = ∑ i ∈ s, Sy z (f i) x := by
  simp only [Sy,mul_sum]; /-> ⊢ ∑ x_1, ∑ i ∈ s, yy z x_1 * f i (x ∘ ⇑x_1⁻¹) = ∑ i ∈ s, ∑ σ, yy z σ * f i (x ∘ ⇑σ⁻¹) -/ exact sum_comm
lemma Sy_mul (z) (c : ℝ) (f : C3 → ℝ) (x) : Sy z (fun x => c*f x) x = c*Sy z f x := by simp only [Sy,mul_sum,mul_left_comm]
lemma Sy_anti (z f) (x : C3) : Sy z f (x∘Equiv.swap 0 1) = -Sy z f x := by
  rw [Sy,Sy,← sum_neg_distrib]; refine Fintype.sum_equiv (Equiv.mulRight (Equiv.swap 0 1)) _ _ fun σ => ?_
  --> σ : Equiv.Perm (Fin 3)
  --> ⊢ yy z σ * f ((x ∘ ⇑(Equiv.swap 0 1)) ∘ ⇑σ⁻¹) = -(yy z ((Equiv.mulRight (Equiv.swap 0 1)) σ) * f (x ∘ ⇑((Equiv.mulRight (Equiv.swap 0 1)) σ)⁻¹))
  simp [yy,Function.comp_assoc]; /-> ⊢ (uu z ↑(σ 0) - uu z ↑(σ 1)) * f (x ∘ ⇑(Equiv.swap 0 1) ∘ ⇑(Equiv.symm σ)) = -((uu z ↑(σ 1) - uu z ↑(σ 0)) * f (x ∘ ⇑(Equiv.swap 0 1) ∘ ⇑(Equiv.symm σ))) -/ ring
lemma Sy_pf (z : ℕ) (f : C3 → ℝ) (x : C3) : Sy z (fun x => f (x∘pf 4)) x = (if z = 0 then 1 else -1)*Sy z f x := by
  have u (i : Fin 3) : uu z i = (if z = 0 then 1 else -1)*uu z (Equiv.swap 0 1 i : Fin 3) := by
    by_cases h : z = 0 <;> fin_cases i <;> simp [uu,h,Equiv.swap_apply_def]
  rw [Sy,Sy,mul_sum]; refine Fintype.sum_equiv (Equiv.mulLeft (Equiv.swap 0 1)) _ _ fun σ => ?_
  --> σ : Equiv.Perm (Fin 3)
  --> ⊢ yy z σ * f ((x ∘ ⇑σ⁻¹) ∘ ⇑(pf 4)) = (if z = 0 then 1 else -1) * (yy z ((Equiv.mulLeft (Equiv.swap 0 1)) σ) * f (x ∘ ⇑((Equiv.mulLeft (Equiv.swap 0 1)) σ)⁻¹))
  rw [← mul_assoc,yy,yy,mul_sub]; /-> ⊢ (uu z ↑(σ 0) - uu z ↑(σ 1)) * f ((x ∘ ⇑σ⁻¹) ∘ ⇑(pf 4)) = ((if z = 0 then 1 else -1) * uu z ↑(… 0) - (if z = 0 then 1 else -1) * uu z ↑(… 1)) * f (x ∘ ⇑((Equiv.mulLeft (Equiv.swap 0 1)) σ)⁻¹) -/ exact congrArg₂ _ (congrArg₂ _ (u _) (u _)) (by simp [Function.comp_assoc,show pf 4 = Equiv.swap 0 1 from rfl])
abbrev L2 (m : ℕ) (f : C3 → ℝ) := MemLp f 2 (nU m)
lemma L2.perm {m f} (h : L2 m f) (σ : P3') : L2 m fun x => f (x∘σ) := h.comp_measurePreserving (nU_pe m σ)
lemma L2.sy {m f} (h : L2 m f) (z) : L2 m (Sy z f) := memLp_finsetSum _ fun _ _ => MemLp.const_mul (h.perm _) _
lemma L2.int {m f g} (h : L2 m f) (k : L2 m g) : Integrable (fun x => f x*g x) (nU m) := h.integrable_mul k
def ip (m : ℕ) (f g : C3 → ℝ) := ∫ x, f x*g x ∂nU m
lemma ip_comm (m f g) : ip m f g = ip m g f := by simp only [ip,mul_comm]
lemma ip_sum {ι} {m} (s : Finset ι) {f : ι → C3 → ℝ} {g} (a : ∀ i ∈ s, L2 m (f i)) (b : L2 m g) : ip m (fun x => ∑ i ∈ s, f i x) g = ∑ i ∈ s, ip m (f i) g := by
  simp only [ip,sum_mul]; /-> ⊢ ∫ (x : C3), ∑ i ∈ s, f i x * g x ∂nU m = ∑ i ∈ s, ∫ (x : C3), f i x * g x ∂nU m -/ exact integral_finsetSum _ fun i h => (a i h).int b
lemma ip_ss {ι} {m} (s : Finset ι) {f g : ι → C3 → ℝ} (a : ∀ i ∈ s, L2 m (f i)) (b : ∀ i ∈ s, L2 m (g i)) : ip m (fun x => ∑ i ∈ s, f i x) (fun x => ∑ i ∈ s, g i x) = ∑ i ∈ s, ∑ j ∈ s, ip m (f i) (g j) := by
  rw [ip_sum s a (memLp_finsetSum _ b)]; refine sum_congr rfl fun i h => ?_
  --> i : ι;  h : i ∈ s  ⊢ (ip m (f i) fun a => ∑ i ∈ s, g i a) = ∑ j ∈ s, ip m (f i) (g j)
  simp only [ip_comm m (f i)]; /-> ⊢ ip m (fun a => ∑ i ∈ s, g i a) (f i) = ∑ x ∈ s, ip m (g x) (f i) -/ exact ip_sum s b (a i h)
lemma ip_sy {m f g} (a : L2 m f) (b : L2 m g) (z y) : ip m (Sy z f) (Sy y g) = ∑ p ∈ range 6, cp z y p*∫ x, f x*g (x∘⇑(pf p)⁻¹) ∂nU m := by
  trans ∑ σ : P3', ∑ ρ : P3', yy z σ*yy y (ρ*σ)*∫ x, f x*g (x∘⇑ρ⁻¹) ∂nU m
  --> ⊢ ip m (Sy z f) (Sy y g) = ∑ σ, ∑ ρ, yy z σ * yy y (ρ * σ) * ∫ (x : C3), f x * g (x ∘ ⇑ρ⁻¹) ∂nU m
  · unfold Sy ip; rw [integral_sum_mul_sum _ _ _ _ fun σ _ τ _ => (a.perm _).int (b.perm _)]
    --> ⊢ ∑ i, ∑ j, (yy z i * ∫ (x : C3), f (x ∘ ⇑i⁻¹) * g (x ∘ ⇑j⁻¹) ∂nU m) * yy y j = …
    refine sum_congr rfl fun σ _ => (Fintype.sum_equiv (Equiv.mulRight σ) _ _ fun ρ => ?_).symm
    --> σ : P3';  x✝ : σ ∈ univ;  ρ : P3'
    --> ⊢ … = (yy z σ * ∫ (x : C3), f (x ∘ ⇑σ⁻¹) * g (x ∘ ⇑((Equiv.mulRight σ) ρ)⁻¹) ∂nU m) * yy y ((Equiv.mulRight σ) ρ)
    rw [← nU_perm m σ⁻¹,mul_right_comm]; /-> ⊢ (yy z σ * ∫ (x : C3), f (x ∘ ⇑σ⁻¹) * g ((x ∘ ⇑σ⁻¹) ∘ ⇑ρ⁻¹) ∂nU m) * yy y (ρ * σ) = … -/ rfl
  --> ⊢ ∑ σ, ∑ ρ, yy z σ * yy y (ρ * σ) * ∫ (x : C3), f x * g (x ∘ ⇑ρ⁻¹) ∂nU m = …
  rw [sum_comm,sum_pf]; refine sum_congr rfl fun p _ => ?_
  --> p : ℕ;  x✝ : p ∈ range 6
  --> ⊢ ∑ x, yy z x * yy y (pf p * x) * … = cp z y p * ∫ (x : C3), f x * g (x ∘ ⇑(pf p)⁻¹) ∂nU m
  rw [← sum_mul,sum_pf]; congr 1
  --> ⊢ ∑ o ∈ range 6, yy z (pf o) * yy y (pf p * pf o) = cp z y p
  simp only [yy,Equiv.Perm.mul_apply,← pm_eq,cp,sum_range_succ,sum_range_zero]
  generalize hq : pm p = q
  --> q : ℕ → ℕ;  hq : pm p = q  ⊢ (long)
  by_cases h : z = 0 <;> simp [pm,uu.eq_1 z,uu.eq_1 0,h] <;> ring
lemma lmon {α : Fin 3 → ℝ} (hα : ∀ i, 0 < α i) {m e l} (h : 1 ≤ e 0+e 1+e 2+(l 0+l 1+l 2)+m) : L2 m (mon α e l) := by
  refine (memLp_two_iff_integrable_sq (cmon ..).aestronglyMeasurable).2 ?_
  --> ⊢ Integrable (fun x => mon α e l x ^ 2) (nU m)
  simp only [sq,mon_mul]; /-> ⊢ Integrable (fun x => mon (α + α) (e + e) (l + l) x) (nU m) -/ exact imon (fun i => add_pos (hα i) (hα i)) (by simp only [Pi.add_apply]; /-> ⊢ 2 ≤ e 0 + e 0 + (e 1 + e 1) + (e 2 + e 2) + (l 0 + l 0 + (l 1 + l 1) + (l 2 + l 2)) + 4 * m -/ omega)
@[fun_prop] lemma cpol (b) : Continuous (pol b) := by unfold pol trm; /-> ⊢ Continuous fun x => ∑ r ∈ range (sz b), co b r * mon (pA b) (eR b r) (eL b r) x -/ fun_prop
lemma shm6 (x) : shm 6 x = 1 := by simp [shm,mon,shf,Fin.prod_univ_three]
lemma shm7 (x) : shm 7 x = DD x := by simp [shm,mon,shf,DD]
lemma inb (c : Space) (i) (x : C3) : |inner ℝ c (x i)| ≤ ‖c‖*mon 0 (Pi.single i 1) 0 x := by
  simpa [mon,Pi.single_apply] using abs_real_inner_le_norm c (x i)
lemma Sd.ip {E f R u} (h : Sd E f R) (t : Trial u) : BF E f u = ip 1 R u := by
  rw [(h.2 u t).2,Br.ip,nU_eq]; /-> ⊢ ∫ (x : C3), R x / DD x * u x = ∫ (x : C3), Om 1 x * (R x * u x) -/ exact integral_congr_ae (Om1.mono fun x e => by simp only [e]; /-> x : C3;  e : Om 1 x = 1 / DD x  ⊢ R x / DD x * u x = 1 / DD x * (R x * u x) -/ ring)
lemma sdm (E) {α : Fin 3 → ℝ} (h : ∀ i, 0 < α i) (e l) (b : ℝ) (c : Space) {R} (i : Integrable R (nU 1)) (k : ∀ x, Pos x → b*SM 3 E α e l x+∑ i : Fin 3, inner ℝ c (x i)*SM i E α e l x = R x) :
    Sd E (fun x => (b+inner ℝ c (x 2))*mon α e l x) R :=
  (sdmon E h e l b c ⟨0,((nU_int _ _).1 i).congr (by filter_upwards [Om1,aePos] with x a p; rw [k x p,a]; ring)⟩).cg (fun _ => rfl) k
def Ok (m b : ℕ) := b < 2*nk+4 ∧ (m = 1 ∨ nk < b)
def RR (b j : ℕ) (x : C3) := ∑ s ∈ range 34, st (so b) (kd b) j s*trm b (ixx b j s/2) (x∘⇑(pf (ixx b j s%2*4))⁻¹)
def VP (i : Fin 3) (a : ℕ) (c : Space) := Sy 0 fun x => inner ℝ c (x i)*pol a x
section
variable (P : Poly.Facts)
include P
lemma pAp {b} (h : b < 2*nk+4) (i) : 0 < pA b i := P.1 b h i i.2
lemma lpol {m b} (h : Ok m b) (e l) : L2 m fun x => pol b x*mon 0 e l x := by
  simp only [pol,sum_mul,mul_assoc,trm,mon_mul,add_zero]
  --> ⊢ L2 m fun x => ∑ x_1 ∈ range (sz b), co b x_1 * mon (pA b) (eR b x_1 + e) (eL b x_1 + l) x
  refine memLp_finsetSum _ fun r hr => MemLp.const_mul (lmon (pAp P h.1) ?_) _
  --> r : ℕ;  hr : r ∈ range (sz b)
  --> ⊢ 1 ≤ (eR b r + e) 0 + (eR b r + e) 1 + (eR b r + e) 2 + ((eL b r + l) 0 + (eL b r + l) 1 + (eL b r + l) 2) + m
  rcases h.2 with k|k
  --> k : m = 1
  · omega
  --> k : nk < b
  have : 2 ≤ eR b r 0+eR b r 1+eL b r 2 := (((P.2.2.1 b h.1).resolve_left (by omega)) r (mem_range.1 hr)).1
  simp only [Pi.add_apply]; /-> ⊢ 1 ≤ eR b r 0 + e 0 + (eR b r 1 + e 1) + (eR b r 2 + e 2) + (eL b r 0 + l 0 + (eL b r 1 + l 1) + (eL b r 2 + l 2)) + m -/ omega
lemma lpol0 {m b} (h : Ok m b) : L2 m (pol b) := by simpa [mon] using lpol P h 0 0
lemma lpolv {m b} (h : Ok m b) (c : Space) (i) : L2 m fun x => inner ℝ c (x i)*pol b x :=
  MemLp.of_le_mul (c := ‖c‖) (lpol P h (Pi.single i 1) 0) (Continuous.aestronglyMeasurable (by fun_prop)) (.of_forall fun x => by
    --> ⊢ ‖inner ℝ c (x i) * pol b x‖ ≤ ‖c‖ * ‖pol b x * mon 0 (Pi.single i 1) 0 x‖
    simp only [norm_eq_abs,abs_mul,abs_of_nonneg (mon_nn ..)]; /-> ⊢ |inner ℝ c (x i)| * |pol b x| ≤ ‖c‖ * (|pol b x| * mon 0 (Pi.single i 1) 0 x) -/ nlinarith [inb c i x,abs_nonneg (pol b x)])
lemma merge {b} (h : b < 2*nk+4) (h' : nk < b) (Φ : ℕ → ℝ) : ∑ r ∈ range (sz b), co b r*Φ r = ∑ j ∈ range (sz (so b)), cz (so b) j*∑ s ∈ range 34, st (so b) (kd b) j s*(sgn (so b) (ixx b j s)*Φ (ixx b j s/2)) := by
  have F := (P.2.2.2.1 b h).resolve_left (by omega)
  --> F : ∀ j < sz (so b), ∀ s < 34, st (so b) (kd b) j s = 0 ∨ ixx b j s / 2 < sz b ∧ src b (ixx b j s) s = j ∧ (ixx b j s % 2 = 0 ∨ b ≤ 2 * nk) ∧ ∀ i < 3, ex b (ixx b j s / 2) (pm (ixx b j s % 2 * 4) i) + 1 = ex (so b) j i + sh s i ∧ ex b (ixx b j s / 2) (3 + pm (ixx b j s % 2 * 4) i) + 1 = ex (so b) j (3 + i) + sh s (3 + i)
  simp only [co,if_neg h'.not_ge,sum_mul,mul_sum,ite_mul,zero_mul]; simp only [← sum_product']; rw [← sum_filter]
  refine sum_bij_ne_zero (fun p _ _ => (src b (2*p.1+p.2.1) p.2.2,p.2.2)) ?_ ?_ ?_ ?_
  --> ⊢ ∀ a ∈ {a ∈ range (sz b) ×ˢ range 2 ×ˢ range 34 | src b (2 * a.1 + a.2.1) a.2.2 < sz (so b) ∧ ixx b (src b (2 * a.1 + a.2.1) a.2.2) a.2.2 = 2 * a.1 + a.2.1}, cz (so b) (src b (2 * a.1 + a.2.1) a.2.2) * st (so b) (kd b) (src b (2 * a.1 + a.2.1) a.2.2) a.2.2 * sgn (so b) (2 * a.1 + a.2.1) * Φ a.1 ≠ 0 → (src b (2 * a.1 + a.2.1) a.2.2, a.2.2) ∈ range (sz (so b)) ×ˢ range 34
  · rintro ⟨r,f,s⟩ h _; simp only [Finset.mem_filter,mem_product,mem_range] at h ⊢; /-> r f s : ℕ;  h₂✝ : cz (so b) (src b (2 * (r, f, s).1 + (r, f, s).2.1) (r, f, s).2.2) * st (so b) (kd b) (src b (2 * (r, f, s).1 + (r, f, s).2.1) (r, f, s).2.2) (r, f, s).2.2 * sgn (so b) (2 * (r, f, s).1 + (r, f, s).2.1) * Φ (r, f, s).1 ≠ 0;  h : (r < sz b ∧ f < 2 ∧ s < 34) ∧ src b (2 * r + f) s < sz (so b) ∧ ixx b (src b (2 * r + f) s) s = 2 * r + f  ⊢ src b (2 * r + f) s < sz (so b) ∧ s < 34 -/ omega
  · rintro ⟨r,f,s⟩ h _ ⟨r',f',s'⟩ k _ e
    --> r f s : ℕ
    --> h : (r, f, s) ∈ {a ∈ range (sz b) ×ˢ range 2 ×ˢ range 34 | src b (2 * a.1 + a.2.1) a.2.2 < sz (so b) ∧ ixx b (src b (2 * a.1 + a.2.1) a.2.2) a.2.2 = 2 * a.1 + a.2.1}
    --> h₁₂✝ : cz (so b) (src b (2 * (r, f, s).1 + (r, f, s).2.1) (r, f, s).2.2) * st (so b) (kd b) (src b (2 * (r, f, s).1 + (r, f, s).2.1) (r, f, s).2.2) (r, f, s).2.2 * sgn (so b) (2 * (r, f, s).1 + (r, f, s).2.1) * Φ (r, f, s).1 ≠ 0
    --> r' f' s' : ℕ
    --> k : (r', f', s') ∈ {a ∈ range (sz b) ×ˢ range 2 ×ˢ range 34 | src b (2 * a.1 + a.2.1) a.2.2 < sz (so b) ∧ ixx b (src b (2 * a.1 + a.2.1) a.2.2) a.2.2 = 2 * a.1 + a.2.1}
    --> h₂₂✝ : cz (so b) (src b (2 * (r', f', s').1 + (r', f', s').2.1) (r', f', s').2.2) * st (so b) (kd b) (src b (2 * (r', f', s').1 + (r', f', s').2.1) (r', f', s').2.2) (r', f', s').2.2 * sgn (so b) (2 * (r', f', s').1 + (r', f', s').2.1) * Φ (r', f', s').1 ≠ 0
    --> e : (src b (2 * (r, f, s).1 + (r, f, s).2.1) (r, f, s).2.2, (r, f, s).2.2) = (src b (2 * (r', f', s').1 + (r', f', s').2.1) (r', f', s').2.2, (r', f', s').2.2)
    --> ⊢ (r, f, s) = (r', f', s')
    simp only [Finset.mem_filter,mem_product,mem_range,Prod.mk.injEq] at h k e ⊢
    --> h : (r < sz b ∧ f < 2 ∧ s < 34) ∧ src b (2 * r + f) s < sz (so b) ∧ ixx b (src b (2 * r + f) s) s = 2 * r + f
    --> k : (r' < sz b ∧ f' < 2 ∧ s' < 34) ∧ src b (2 * r' + f') s' < sz (so b) ∧ ixx b (src b (2 * r' + f') s') s' = 2 * r' + f'
    --> e : src b (2 * r + f) s = src b (2 * r' + f') s' ∧ s = s'  ⊢ r = r' ∧ f = f' ∧ s = s'
    obtain ⟨e,rfl⟩ := e; rw [e] at h; omega
  · rintro ⟨j,s⟩ h n; simp only [mem_product,mem_range] at h n
    --> j s : ℕ;  n : cz (so b) j * (st (so b) (kd b) j s * (sgn (so b) (ixx b j s) * Φ (ixx b j s / 2))) ≠ 0
    --> h : j < sz (so b) ∧ s < 34
    --> ⊢ ∃ a, ∃ (_ : a ∈ {a ∈ range (sz b) ×ˢ range 2 ×ˢ range 34 | src b (2 * a.1 + a.2.1) a.2.2 < sz (so b) ∧ ixx b (src b (2 * a.1 + a.2.1) a.2.2) a.2.2 = 2 * a.1 + a.2.1}) (_ : cz (so b) (src b (2 * a.1 + a.2.1) a.2.2) * st (so b) (kd b) (src b (2 * a.1 + a.2.1) a.2.2) a.2.2 * sgn (so b) (2 * a.1 + a.2.1) * Φ a.1 ≠ 0), (src b (2 * a.1 + a.2.1) a.2.2, a.2.2) = (j, s)
    obtain ⟨a,e,-⟩ := (F j h.1 s h.2).resolve_left fun z => n (by simp [z])
    --> a : ixx b j s / 2 < sz b;  e : src b (ixx b j s) s = j
    refine ⟨(ixx b j s/2,ixx b j s%2,s),?_,?_,?_⟩ <;> simp only [Finset.mem_filter,mem_product,mem_range,Nat.div_add_mod,e,and_true,mul_assoc]
    --> ⊢ (ixx b j s / 2 < sz b ∧ ixx b j s % 2 < 2 ∧ s < 34) ∧ j < sz (so b)
    exacts [by omega,n]
  · rintro ⟨r,f,s⟩ h _; simp only [Finset.mem_filter,mem_product,mem_range] at h ⊢
    --> r f s : ℕ
    --> h₂✝ : cz (so b) (src b (2 * (r, f, s).1 + (r, f, s).2.1) (r, f, s).2.2) * st (so b) (kd b) (src b (2 * (r, f, s).1 + (r, f, s).2.1) (r, f, s).2.2) (r, f, s).2.2 * sgn (so b) (2 * (r, f, s).1 + (r, f, s).2.1) * Φ (r, f, s).1 ≠ 0
    --> h : (r < sz b ∧ f < 2 ∧ s < 34) ∧ src b (2 * r + f) s < sz (so b) ∧ ixx b (src b (2 * r + f) s) s = 2 * r + f
    --> ⊢ cz (so b) (src b (2 * r + f) s) * st (so b) (kd b) (src b (2 * r + f) s) s * sgn (so b) (2 * r + f) * Φ r = cz (so b) (src b (2 * r + f) s) * (st (so b) (kd b) (src b (2 * r + f) s) s * (sgn (so b) (ixx b (src b (2 * r + f) s) s) * Φ (ixx b (src b (2 * r + f) s) s / 2)))
    rw [h.2.2,show (2*r+f)/2 = r by omega]; /-> ⊢ … = cz (so b) (src b (2 * r + f) s) * (… * (sgn (so b) (2 * r + f) * Φ r)) -/ ring
lemma RRe {b j} (h : b < 2*nk+4) (h' : nk < b) (hj : j < sz (so b)) {x} (p : Pos x) : SM (kd b) ener (pA (so b)) (eR (so b) j) (eL (so b) j) x = RR b j x := by
  refine sum_congr rfl fun s hs => ?_
  --> s : ℕ;  hs : s ∈ range 34
  --> ⊢ SS (kd b) s ener (pA (so b)) (eR (so b) j) (eL (so b) j) * (mon (pA (so b)) (eR (so b) j) (eL (so b) j) x * mon 0 (fun i => sh s ↑i) (fun i => sh s (3 + ↑i)) x / DD x) = st (so b) (kd b) j s * trm b (ixx b j s / 2) (x ∘ ⇑(pf (ixx b j s % 2 * 4))⁻¹)
  change st (so b) (kd b) j s*_ = _
  --> ⊢ st (so b) (kd b) j s * … = …
  obtain z|⟨-,-,f,e⟩ := (P.2.2.2.1 b h).resolve_left (by omega) j hj s (mem_range.1 hs)
  --> z : st (so b) (kd b) j s = 0
  · simp [z]
  --> f : ixx b j s % 2 = 0 ∨ b ≤ 2 * nk
  --> e : ∀ i < 3, ex b (ixx b j s / 2) (pm (ixx b j s % 2 * 4) i) + 1 = ex (so b) j i + sh s i ∧ ex b (ixx b j s / 2) (3 + pm (ixx b j s % 2 * 4) i) + 1 = ex (so b) j (3 + i) + sh s (3 + i)
  have A : pA b∘pf (ixx b j s%2*4) = pA (so b) := by
    rw [show pA b = pA (so b) from funext fun i => (P.2.1 b h).resolve_left (by omega) i i.2]
    --> ⊢ pA (so b) ∘ ⇑(pf (ixx b j s % 2 * 4)) = pA (so b)
    rcases Nat.mod_two_eq_zero_or_one (ixx b j s) with k|k <;> rw [k]
    --> k : ixx b j s % 2 = 0  ⊢ pA (so b) ∘ ⇑(pf (0 * 4)) = pA (so b)
    · rfl
    --> k : ixx b j s % 2 = 1  ⊢ pA (so b) ∘ ⇑(pf (1 * 4)) = pA (so b)
    have := P.2.2.2.2.1 (so b) (by unfold so; /-> ⊢ min (b - (nk + 1)) nk < nk -/ omega)
    --> this : pa (so b) 0 = pa (so b) 1
    funext i; fin_cases i; /-> ⊢ (pA (so b) ∘ ⇑(pf (1 * 4))) ((fun i => i) ⟨0, ⋯⟩) = pA (so b) ((fun i => i) ⟨0, ⋯⟩) -/ exacts [this.symm,this,rfl]
  replace e := fun i : Fin 3 => e i i.2
  --> e : ∀ (i : Fin 3), ex b (ixx b j s / 2) (pm (ixx b j s % 2 * 4) ↑i) + 1 = ex (so b) j ↑i + sh s ↑i ∧ ex b (ixx b j s / 2) (3 + pm (ixx b j s % 2 * 4) ↑i) + 1 = ex (so b) j (3 + ↑i) + sh s (3 + ↑i)
  simp only [pm_eq] at e
  --> e : ∀ (i : Fin 3), ex b (ixx b j s / 2) ↑((pf (ixx b j s % 2 * 4)) i) + 1 = ex (so b) j ↑i + sh s ↑i ∧ ex b (ixx b j s / 2) (3 + ↑((pf (ixx b j s % 2 * 4)) i)) + 1 = …
  generalize pf (ixx b j s%2*4) = σ at *
  --> σ : P3';  A : pA b ∘ ⇑σ = pA (so b)
  --> e : ∀ (i : Fin 3), ex b (ixx b j s / 2) ↑(σ i) + 1 = ex (so b) j ↑i + sh s ↑i ∧ ex b (ixx b j s / 2) (3 + ↑(σ i)) + 1 = …
  --> ⊢ … = st (so b) (kd b) j s * trm b (ixx b j s / 2) (x ∘ ⇑σ⁻¹)
  congr 1
  --> ⊢ … / DD x = trm b (ixx b j s / 2) (x ∘ ⇑σ⁻¹)
  rw [div_eq_iff p.D.ne',trm,← mon_perm σ (pA b),show (x∘⇑σ⁻¹)∘σ = x by ext1; simp,← shm7,shm,mon_mul,mon_mul,A]
  --> ⊢ mon (pA (so b) + 0) (eR (so b) j + fun i => sh s ↑i) (eL (so b) j + fun i => sh s (3 + ↑i)) x = mon (pA (so b) + 0) (eR b (ixx b j s / 2) ∘ ⇑σ + fun i => shf 7 ↑i) (eL b (ixx b j s / 2) ∘ ⇑σ + fun i => shf 7 (3 + ↑i)) x
  congr 1 <;> funext i; /-> i : Fin 3  ⊢ (eR (so b) j + fun i => sh s ↑i) i = (eR b (ixx b j s / 2) ∘ ⇑σ + fun i => shf 7 ↑i) i -/ exacts [(e i).1.symm,(e i).2.symm]
lemma iRR {b} (h : b < 2*nk+4) (j e l) : Integrable (fun x => RR b j x*mon 0 e l x) (nU 1) := by
  simp only [RR,sum_mul,mul_assoc]; refine integrable_finsetSum _ fun s _ => .const_mul ?_ _
  --> s : ℕ;  x✝ : s ∈ range 34
  --> ⊢ Integrable (fun x => trm b (ixx b j s / 2) (x ∘ ⇑(pf (ixx b j s % 2 * 4))⁻¹) * mon 0 e l x) (nU 1)
  generalize pf _ = σ
  --> σ : P3'  ⊢ Integrable (fun x => trm b (ixx b j s / 2) (x ∘ ⇑σ⁻¹) * mon 0 e l x) (nU 1)
  simp only [trm,← mon_perm σ (pA b),show ∀ x : C3, (x∘⇑σ⁻¹)∘σ = x from fun x => by ext1; simp,mon_mul,add_zero]
  --> ⊢ Integrable (fun x => mon (pA b ∘ ⇑σ) (eR b (ixx b j s / 2) ∘ ⇑σ + e) (eL b (ixx b j s / 2) ∘ ⇑σ + l) x) (nU 1)
  exact imon (fun _ => pAp P h _) (by omega)
lemma sdS {a} (h : a < nk) : Sd ener (Sy (spn a) (pol a)) (Sy (spn a) (pol (nk+1+a))) := by
  have b : nk+1+a < 2*nk+4 := by omega
  have s : so (nk+1+a) = a := by unfold so; /-> ⊢ min (nk + 1 + a - (nk + 1)) nk = a -/ omega
  have k : kd (nk+1+a) = 3 := if_pos (by omega)
  refine ((Sd.sum (range (sz a)) (cz a) fun j hj => sdm ener (pAp P (b:=a) (by omega)) (eR a j) (eL a j) 1 0 (R := RR (nk+1+a) j) (by simpa [mon] using iRR P b j 0 0) fun x p => by
    --> j : ℕ;  hj : j ∈ range (sz a);  x : C3;  p : Pos x
    --> ⊢ 1 * SM 3 ener (pA a) (eR a j) (eL a j) x + ∑ i, inner ℝ 0 (x i) * SM (↑i) ener (pA a) (eR a j) (eL a j) x = RR (nk + 1 + a) j x
    simpa [s,k] using RRe P b (j:=j) (by omega) (by simpa [s] using hj) p).sy (spn a)).cg (fun x => ?_) fun x _ => ?_
  --> x : C3
  --> ⊢ Sy (spn a) (fun x => ∑ i ∈ range (sz a), cz a i * ((1 + inner ℝ 0 (x 2)) * mon (pA a) (eR a i) (eL a i) x)) x = Sy (spn a) (pol a) x
  · congr 1; ext; /-> ⊢ ∑ i ∈ range (sz a), cz a i * ((1 + inner ℝ 0 (x✝ 2)) * mon (pA a) (eR a i) (eL a i) x✝) = pol a x✝ -/ simp [pol,co,h.le,trm]
  --> x : C3;  x✝ : Pos x
  --> ⊢ Sy (spn a) (fun x => ∑ i ∈ range (sz a), cz a i * RR (nk + 1 + a) i x) x = Sy (spn a) (pol (nk + 1 + a)) x
  unfold pol RR; simp only [Sy_sum,Sy_mul]; rw [merge P b (by omega),s]
  --> ⊢ ∑ x_1 ∈ range (sz a), cz a x_1 * ∑ x_2 ∈ range 34, st a (kd (nk + 1 + a)) x_1 x_2 * Sy (spn a) (fun x => trm (nk + 1 + a) (ixx (nk + 1 + a) x_1 x_2 / 2) (x ∘ ⇑(pf (ixx (nk + 1 + a) x_1 x_2 % 2 * 4))⁻¹)) x = ∑ j ∈ range (sz a), cz a j * ∑ s ∈ range 34, st a (kd (nk + 1 + a)) j s * (sgn a (ixx (nk + 1 + a) j s) * Sy (spn a) (trm (nk + 1 + a) (ixx (nk + 1 + a) j s / 2)) x)
  refine sum_congr rfl fun j _ => congrArg _ (sum_congr rfl fun t _ => congrArg _ ?_)
  --> j : ℕ;  x✝¹ : j ∈ range (sz a);  t : ℕ;  x✝ : t ∈ range 34
  --> ⊢ Sy (spn a) (fun x => trm (nk + 1 + a) (ixx (nk + 1 + a) j t / 2) (x ∘ ⇑(pf (ixx (nk + 1 + a) j t % 2 * 4))⁻¹)) x = sgn a (ixx (nk + 1 + a) j t) * Sy (spn a) (trm (nk + 1 + a) (ixx (nk + 1 + a) j t / 2)) x
  rcases Nat.mod_two_eq_zero_or_one (ixx (nk+1+a) j t) with k|k <;> simp only [k,sgn]
  --> k : ixx (nk + 1 + a) j t % 2 = 0
  --> ⊢ Sy (spn a) (fun x => trm (nk + 1 + a) (ixx (nk + 1 + a) j t / 2) (x ∘ ⇑(pf (0 * 4))⁻¹)) x = (if True ∨ spn a = 0 then 1 else -1) * …
  · simp [show pf 0 = 1 from rfl]
  --> k : ixx (nk + 1 + a) j t % 2 = 1
  --> ⊢ Sy (spn a) (fun x => trm (nk + 1 + a) (ixx (nk + 1 + a) j t / 2) (x ∘ ⇑(pf (1 * 4))⁻¹)) x = (if 1 = 0 ∨ spn a = 0 then 1 else -1) * …
  · rw [show (pf (1*4))⁻¹ = pf 4 by decide,Sy_pf]; /-> ⊢ (if spn a = 0 then 1 else -1) * … = (if 1 = 0 ∨ spn a = 0 then 1 else -1) * Sy (spn a) (trm (nk + 1 + a) (ixx (nk + 1 + a) j t / 2)) x -/ simp
lemma sdP (c : Space) : Sd ener (VP 2 nk c) fun x => ∑ i : Fin 3, VP i (2*nk+1+i) c x := by
  have b (i : Fin 3) : 2*nk+1+i < 2*nk+4 := by omega
  have s (i) : so (2*nk+1+i) = nk := by unfold so; /-> ⊢ min (2 * nk + 1 + i - (nk + 1)) nk = nk -/ omega
  have k (i) : kd (2*nk+1+i) = i := by rw [kd,if_neg] <;> omega
  refine ((Sd.sum (range (sz nk)) (cz nk) fun j hj => sdm ener (pAp P (b:=nk) (by omega)) (eR nk j) (eL nk j) 0 c (R := fun x => ∑ i : Fin 3, inner ℝ c (x i)*RR (2*nk+1+i) j x) ?_ fun x p => ?_).sy 0).cg (fun x => ?_) fun x _ => ?_
  --> j : ℕ;  hj : j ∈ range (sz nk)
  --> ⊢ Integrable (fun x => ∑ i, inner ℝ c (x i) * RR (2 * nk + 1 + ↑i) j x) (nU 1)
  · refine integrable_finsetSum _ fun i _ => ((iRR P (b i) j (Pi.single i 1) 0).abs.const_mul ‖c‖).mono' (Continuous.aestronglyMeasurable (by unfold RR trm; simp only [Function.comp_def]; fun_prop)) (.of_forall fun x => ?_)
    --> i : Fin 3;  x✝ : i ∈ univ;  x : C3
    --> ⊢ ‖inner ℝ c (x i) * RR (2 * nk + 1 + ↑i) j x‖ ≤ ‖c‖ * |RR (2 * nk + 1 + ↑i) j x * mon 0 (Pi.single i 1) 0 x|
    simp only [norm_eq_abs,abs_mul,abs_of_nonneg (mon_nn ..)]; /-> ⊢ |inner ℝ c (x i)| * |RR (2 * nk + 1 + ↑i) j x| ≤ ‖c‖ * (|RR (2 * nk + 1 + ↑i) j x| * mon 0 (Pi.single i 1) 0 x) -/ nlinarith [inb c i x,abs_nonneg (RR (2*nk+1+i) j x)]
  --> j : ℕ;  hj : j ∈ range (sz nk);  x : C3;  p : Pos x
  --> ⊢ 0 * SM 3 ener (pA nk) (eR nk j) (eL nk j) x + ∑ i, inner ℝ c (x i) * SM (↑i) ener (pA nk) (eR nk j) (eL nk j) x = ∑ i, inner ℝ c (x i) * RR (2 * nk + 1 + ↑i) j x
  · rw [zero_mul,zero_add]; refine sum_congr rfl fun i _ => ?_
    --> i : Fin 3;  x✝ : i ∈ univ
    --> ⊢ inner ℝ c (x i) * SM (↑i) ener (pA nk) (eR nk j) (eL nk j) x = inner ℝ c (x i) * RR (2 * nk + 1 + ↑i) j x
    rw [← RRe P (b i) (by omega) (by simpa [s] using hj) p,s,k]
  --> x : C3
  --> ⊢ Sy 0 (fun x => ∑ i ∈ range (sz nk), cz nk i * ((0 + inner ℝ c (x 2)) * mon (pA nk) (eR nk i) (eL nk i) x)) x = VP 2 nk c x
  · unfold VP; congr 1; ext; /-> ⊢ ∑ i ∈ range (sz nk), cz nk i * ((0 + inner ℝ c (x✝ 2)) * mon (pA nk) (eR nk i) (eL nk i) x✝) = inner ℝ c (x✝ 2) * pol nk x✝ -/ simp [pol,co,trm,mul_sum,mul_left_comm]
  --> x : C3;  x✝ : Pos x
  --> ⊢ Sy 0 (fun x => ∑ i ∈ range (sz nk), cz nk i * ∑ i_1, inner ℝ c (x i_1) * RR (2 * nk + 1 + ↑i_1) i x) x = ∑ i, VP i (2 * nk + 1 + ↑i) c x
  unfold VP; rw [← Sy_sum]; congr 1; ext x
  --> x✝ : Pos x✝¹  ⊢ … = ∑ i, inner ℝ c (x i) * pol (2 * nk + 1 + ↑i) x
  simp only [mul_sum]; rw [sum_comm]; refine sum_congr rfl fun i _ => ?_
  --> x✝¹ : Pos x✝²;  i : Fin 3;  x✝ : i ∈ univ
  --> ⊢ ∑ x_1 ∈ range (sz nk), cz nk x_1 * (inner ℝ c (x i) * RR (2 * nk + 1 + ↑i) x_1 x) = …
  rw [pol,merge P (b i) (by omega),mul_sum,s]; refine sum_congr rfl fun j hj => ?_
  --> j : ℕ;  hj : j ∈ range (sz nk)
  --> ⊢ cz nk j * (inner ℝ c (x i) * RR (2 * nk + 1 + ↑i) j x) = inner ℝ c (x i) * (cz nk j * ∑ s ∈ range 34, st nk (kd (2 * nk + 1 + ↑i)) j s * (sgn nk (ixx (2 * nk + 1 + ↑i) j s) * trm (2 * nk + 1 + ↑i) (ixx (2 * nk + 1 + ↑i) j s / 2) x))
  rw [mul_left_comm,RR,s]; congr 2; refine sum_congr rfl fun t ht => ?_
  --> t : ℕ;  ht : t ∈ range 34
  --> ⊢ st nk (kd (2 * nk + 1 + ↑i)) j t * trm (2 * nk + 1 + ↑i) (ixx (2 * nk + 1 + ↑i) j t / 2) (x ∘ ⇑(pf (ixx (2 * nk + 1 + ↑i) j t % 2 * 4))⁻¹) = st nk (kd (2 * nk + 1 + ↑i)) j t * (sgn nk (ixx (2 * nk + 1 + ↑i) j t) * trm (2 * nk + 1 + ↑i) (ixx (2 * nk + 1 + ↑i) j t / 2) x)
  obtain z|⟨-,-,f,-⟩ := (P.2.2.2.1 _ (b i)).resolve_left (by omega) j (by simpa [s] using hj) t (mem_range.1 ht)
  --> z : st (so (2 * nk + 1 + ↑i)) (kd (2 * nk + 1 + ↑i)) j t = 0
  · rw [s] at z; /-> z : st nk (kd (2 * nk + 1 + ↑i)) j t = 0 -/ simp [z]
  --> f : ixx (2 * nk + 1 + ↑i) j t % 2 = 0 ∨ 2 * nk + 1 + ↑i ≤ 2 * nk
  · simp [sgn,f.resolve_right (by omega),show pf 0 = 1 from rfl]
end
lemma pol_iso (Q : Space ≃ₗᵢ[ℝ] Space) (b) (x : C3) : pol b (fun j => Q (x j)) = pol b x := by simp [pol,trm,mon,ds_iso]
lemma VP_iso (Q : Space ≃ₗᵢ[ℝ] Space) (i b c) (x : C3) : VP i b (Q c) (fun j => Q (x j)) = VP i b c x := by
  simp only [VP,Sy,Function.comp_def,pol_iso,Q.inner_map_map]
lemma VP_smul (t : ℝ) (i b c x) : VP i b (t•c) x = t*VP i b c x := by simp only [VP,real_inner_smul_left,mul_assoc,Sy_mul]
lemma VP_rot (m i j a b) (c : Space) (k) : ip m (VP i a c) (VP j b c) = ‖c‖^2*ip m (VP i a (unit k)) (VP j b (unit k)) := by
  obtain ⟨Q,h⟩ : ∃ Q : Space ≃ₗᵢ[ℝ] Space, Q (‖c‖•unit k) = c := ⟨_,Submodule.reflection_sub (by simp [norm_smul,unit])⟩
  generalize ‖c‖ = t at h; subst h
  --> t : ℝ
  --> ⊢ ip m (VP i a (Q (t • unit k))) (VP j b (Q (t • unit k))) = t ^ 2 * ip m (VP i a (unit k)) (VP j b (unit k))
  rw [ip,← nU_iso m Q,ip,← integral_const_mul]; simp only [VP_iso,VP_smul]; congr 1; ext; /-> x✝ : C3  ⊢ t * VP i a (unit k) x✝ * (t * VP j b (unit k) x✝) = t ^ 2 * (VP i a (unit k) x✝ * VP j b (unit k) x✝) -/ ring
lemma dual : ∀ᵐ x, ∀ R u : ℝ, 2*(R/DD x*u) ≤ 101*(Om 0 x*(R*R))+WW x*u^2/101 := by
  filter_upwards [aeOd,aePos] with x ⟨σ,o,e⟩ p R u
  --> x : C3;  σ : P3';  o : Od ‖x (σ 0)‖ ‖x (σ 1)‖ ‖x (σ 2)‖;  e : ∀ (m : ℕ), Om m x = om m (x ∘ ⇑σ)
  --> p : Pos x;  R u : ℝ
  rw [e,← DDp x σ,← WWp x σ]; replace p := p.perm σ
  --> p : Pos (x ∘ ⇑σ)
  --> ⊢ 2 * (R / DD (x ∘ ⇑σ) * u) ≤ 101 * (om 0 (x ∘ ⇑σ) * (R * R)) + WW (x ∘ ⇑σ) * u ^ 2 / 101
  change Od ‖(x∘σ) 0‖ ‖(x∘σ) 1‖ ‖(x∘σ) 2‖ at o
  generalize x∘σ = x at o p
  --> e : ∀ (m : ℕ), Om m x✝ = om m (x✝ ∘ ⇑σ);  x : Fin 3 → Space;  o : Od ‖x 0‖ ‖x 1‖ ‖x 2‖;  p : Pos x
  --> ⊢ 2 * (R / DD x * u) ≤ 101 * (om 0 x * (R * R)) + WW x * u ^ 2 / 101
  obtain ⟨_,_⟩ := p 0; obtain ⟨_,_⟩ := p 1; obtain ⟨_,_⟩ := p 2
  --> left✝² : 0 < ‖x 0‖;  right✝² : 0 < ds x 0;  left✝¹ : 0 < ‖x 1‖;  right✝¹ : 0 < ds x 1
  --> left✝ : 0 < ‖x 2‖;  right✝ : 0 < ds x 2
  have d := sub_pos.2 (o.2.1.trans o.2.2); have D := p.D
  --> d : 0 < ‖x 2‖ - ‖x 0‖;  D : 0 < DD x
  have t1 : ‖x 2‖-‖x 0‖ ≤ ds x 1 := (norm_sub_norm_le _ _).trans (norm_sub_rev _ _).le
  have t2 : ‖x 2‖ ≤ ‖x 1‖+ds x 0 := norm_le_norm_add_norm_sub (x 1) (x 2)
  obtain ⟨W,w,a,b⟩ : ∃ W, 0 < W ∧ W ≤ WW x ∧ om 0 x = 1/(W*DD x^2) := by
    refine ⟨(‖x 2‖-‖x 0‖)*‖x 2‖/(‖x 1‖*ds x 0*ds x 1*ds x 2),by positivity,le_trans ?_ (WWg p o.2.1.le),?_⟩
    --> ⊢ (‖x 2‖ - ‖x 0‖) * ‖x 2‖ / (‖x 1‖ * ds x 0 * ds x 1 * ds x 2) ≤ 1 / (ds x 2 * ‖x 1‖) + 1 / (ds x 2 * ds x 0)
    · calc _ ≤ ds x 1*(‖x 1‖+ds x 0)/(‖x 1‖*ds x 0*ds x 1*ds x 2) := by gcongr
        _ = _ := by field_simp; /-> ⊢ ‖x 1‖ + ds x 0 = ds x 0 + ‖x 1‖ -/ ring
    --> ⊢ om 0 x = 1 / ((‖x 2‖ - ‖x 0‖) * ‖x 2‖ / (‖x 1‖ * ds x 0 * ds x 1 * ds x 2) * DD x ^ 2)
    · simp only [om,rw',if_pos o,hh,if_true,DD,Fin.prod_univ_three,Nat.mul_zero]; /-> ⊢ ‖x 2‖ ^ 0 / ‖x 2‖ * (‖x 1‖ / ‖x 2‖) * (1 - ‖x 0‖ / ‖x 2‖)⁻¹ / (‖x 0‖ * ‖x 1‖ * ‖x 2‖) ^ 2 / (ds x 0 * ds x 1 * ds x 2) = 1 / (… * (‖x 0‖ * ds x 0 * (‖x 1‖ * ds x 1) * (‖x 2‖ * ds x 2)) ^ 2) -/ field_simp
  rw [b]
  --> ⊢ 2 * (R / DD x * u) ≤ 101 * (1 / (W * DD x ^ 2) * (R * R)) + WW x * u ^ 2 / 101
  calc _ ≤ 2*(R/DD x*u)+(101*R/DD x-W*u)^2/(101*W) := le_add_of_nonneg_right (by positivity)
    _ = 101*(1/(W*DD x^2)*(R*R))+W*u^2/101 := by field_simp; /-> ⊢ 2 * R * DD x * u * 101 * W + (R * 101 - DD x * u * W) ^ 2 = R ^ 2 * 101 ^ 2 + DD x ^ 2 * u ^ 2 * W ^ 2 -/ ring
    _ ≤ _ := by gcongr
lemma ip_eo {m} {f g F G : C3 → ℝ} (a : L2 m f) (b : L2 m g) (c : L2 m F) (d : L2 m G) (h : ∀ x, f (-x) = f x ∧ g (-x) = g x ∧ F (-x) = -F x ∧ G (-x) = -G x) (t : ℝ) :
    ip m (fun x => t*f x+F x) (fun x => t*g x+G x) = t^2*ip m f g+ip m F G := by
  have z : ∫ x, f (-x)*G (-x)+F (-x)*g (-x) ∂nU m = _ := nU_iso m (.neg ℝ) fun x => f x*G x+F x*g x
  --> z : ∫ (x : C3), f (-x) * G (-x) + F (-x) * g (-x) ∂nU m = ∫ (x : C3), f x * G x + F x * g x ∂nU m
  simp only [h,mul_neg,neg_mul,← neg_add,integral_neg] at z
  --> z : -∫ (a : C3), f a * G a + F a * g a ∂nU m = ∫ (x : C3), f x * G x + F x * g x ∂nU m
  trans ∫ x, (t^2*(f x*g x)+F x*G x)+t*(f x*G x+F x*g x) ∂nU m
  --> ⊢ … = ∫ (x : C3), t ^ 2 * (f x * g x) + F x * G x + t * (f x * G x + F x * g x) ∂nU m
  · unfold ip; congr 1; ext; /-> x✝ : C3  ⊢ (fun x => t * f x + F x) x✝ * (fun x => t * g x + G x) x✝ = t ^ 2 * (f x✝ * g x✝) + F x✝ * G x✝ + t * (f x✝ * G x✝ + F x✝ * g x✝) -/ ring
  --> ⊢ ∫ (x : C3), t ^ 2 * (f x * g x) + F x * G x + t * (f x * G x + F x * g x) ∂nU m = t ^ 2 * ip m f g + ip m F G
  rw [integral_add (((a.int b).const_mul _).fun_add (c.int d)) (((a.int d).fun_add (c.int b)).const_mul _),integral_add ((a.int b).const_mul _) (c.int d),integral_const_mul,integral_const_mul,ip,ip]
  --> ⊢ t ^ 2 * ∫ (a : C3), f a * g a ∂nU m + ∫ (a : C3), F a * G a ∂nU m + t * ∫ (a : C3), f a * G a + F a * g a ∂nU m = t ^ 2 * ∫ (x : C3), f x * g x ∂nU m + ∫ (x : C3), F x * G x ∂nU m
  linear_combination -t/2*z
end Br
end
end

-- Module Job
def Job.Facts : Prop :=
  (∀ «g» : ℕ, «g» < (Numerics.«ng») → (((Numerics.«gn» «g») ≤ (60 : ℕ)) ∧ (∀ «i» : ℕ, «i» < (3 : ℕ) → ((0 : ℝ) < (Numerics.«ga» «g» «i»))))) ∧
  (∀ «t» : ℕ, «t» < ((2 : ℕ) * (Numerics.«ng»)) → (∀ «c» : ℕ, «c» < (Numerics.«nc» «t») → (((Numerics.«cv» «t» «c») < (28 : ℕ)) ∧ … (the rest restates the numerics in Lean)
section
noncomputable section
namespace Br
open QM Numerics Finset Real Filter Topology
set_option maxHeartbeats 1000000

def gA (g : ℕ) (i : Fin 3) := ga g i
lemma ite_p {c : Prop} [Decidable c] {a b v : ℝ} (x : c → a = v) (y : ¬c → b = v) : (if c then a else b) = v := by split_ifs <;> tauto
lemma Vstep {g} (hα : ∀ i, 0 < gA g i) (m o a b : ℕ) (hb : b < gn g) {x y : ℝ} (hx : x = VV m (gA g∘pf o) (gn g+1) (b-1) (a+1)) (hy : y = VV m (gA g∘pf o) (gn g+1) (b-1) a) {B : ℝ} (hB : B = b := by norm_num) :
    (B*(ga g (pm o 0)*x+ga g (pm o 2)*y)+nu m g (3+pm o 2) (a+b)-nu m g (pm o 0) a)/((gn g-b:ℕ)*ga g (pm o 1)) = VV m (gA g∘pf o) (gn g+1) b a := by
  rw [pm0,pm1,pm2,hx,hy,hB]; generalize pf o = σ
  --> σ : P3'
  --> ⊢ (↑b * (ga g ↑(σ 0) * VV m (gA g ∘ ⇑σ) (gn g + 1) (b - 1) (a + 1) + ga g ↑(σ 2) * VV m (gA g ∘ ⇑σ) (gn g + 1) (b - 1) a) + nu m g (3 + ↑(σ 2)) (a + b) - nu m g (↑(σ 0)) a) / (↑(gn g - b) * ga g ↑(σ 1)) = VV m (gA g ∘ ⇑σ) (gn g + 1) b a
  have S := sum3 σ (gA g); have h0 := hα (σ 0); have h1 := hα (σ 1); have h2 := hα (σ 2)
  --> S : gA g (σ 0) + gA g (σ 1) + gA g (σ 2) = gA g 0 + gA g 1 + gA g 2;  h0 : 0 < gA g (σ 0)
  --> h1 : 0 < gA g (σ 1);  h2 : 0 < gA g (σ 2)
  change _ = ga g 0+ga g 1+ga g 2 at S
  --> S : gA g (σ 0) + gA g (σ 1) + gA g (σ 2) = ga g 0 + ga g 1 + ga g 2
  have a1 : ra g (3+σ 2) = gA g (σ 0)+gA g (σ 1) := by simp [ra,← S,gA]
  have a2 : ra g (σ 0) = gA g (σ 0) := by simp [ra,gA]
  refine VR (α := gA g∘σ) (fun _ => hα _) m _ b a hb (S := 1/(ga g 0+ga g 1+ga g 2)^gn g) ((nu_eq (by linarith) (by rw [rc]; linarith) _ _).cg fun z _ _ => ?_) ((nu_eq (by linarith) (by rw [rc]; linarith) _ _).cg fun z _ _ => ?_)
  --> z : ℝ;  x✝¹ : 0 < z;  x✝ : z < 1
  --> ⊢ hh m z * (z ^ (a + b) / (ra g (3 + ↑(σ 2)) * z + rc g (3 + ↑(σ 2))) ^ gn g - 1 / (ra g (3 + ↑(σ 2)) + rc g (3 + ↑(σ 2))) ^ gn g) = hh m z * (z ^ (a + b) / LL (gA g ∘ ⇑σ) (z, z) ^ gn g - 1 / (ga g 0 + ga g 1 + ga g 2) ^ gn g)
  all_goals simp only [rc,add_sub_cancel]; congr 4; simp only [a1,a2,← S,LL,Function.comp]; ring
def km (α : Fin 3 → ℝ) (k : ℕ) := mon α (fun i => dg k i) fun i => dg k (3+i)
lemma dg6 {a b c d e f k : ℕ} (_ : a<64) (_ : b<64) (_ : c<64) (_ : d<64) (_ : e<64) (_ : f<64) (h : k = a+64*b+4096*c+262144*d+16777216*e+1073741824*f) :
    dg k 0 = a ∧ dg k 1 = b ∧ dg k 2 = c ∧ dg k 3 = d ∧ dg k 4 = e ∧ dg k 5 = f := by
  simp only [dg]; /-> ⊢ k / 64 ^ 0 % 64 = a ∧ k / 64 ^ 1 % 64 = b ∧ k / 64 ^ 2 % 64 = c ∧ k / 64 ^ 3 % 64 = d ∧ k / 64 ^ 4 % 64 = e ∧ k / 64 ^ 5 % 64 = f -/ refine ⟨?_,?_,?_,?_,?_,?_⟩ <;> omega
lemma kmk {α : Fin 3 → ℝ} {a b r q s o p} (ha : ∀ i < 6, ex a r i < 30) (hb : ∀ i < 6, ex b q i < 30) (h : α = (pA a+pA b∘pf p)∘pf o) (x : C3) :
    km α (pkey a r s o 0+pkey b q 6 o p) (x∘pf o) = trm a r x*shm s x*trm b q (x∘⇑(pf p)⁻¹) := by
  rw [trm,trm,← mon_perm (pf p) (pA b),show (x∘⇑(pf p)⁻¹)∘pf p = x by ext1; simp,shm,mon_mul,mon_mul,← mon_perm (pf o) _ _ _ x,add_zero,← h]
  --> ⊢ … = mon α (((eR a r + fun i => shf s ↑i) + eR b q ∘ ⇑(pf p)) ∘ ⇑(pf o)) (((eL a r + fun i => shf s (3 + ↑i)) + eL b q ∘ ⇑(pf p)) ∘ ⇑(pf o)) (x ∘ ⇑(pf o))
  have S (i) : shf s i ≤ 2 := by unfold shf; /-> ⊢ (if s = 7 then 1 else if i = s then 2 else 0) ≤ 2 -/ split_ifs <;> omega
  have k (i j : ℕ) (hi : i < 6) (hj : j < 6) : ex a r i+shf s i+ex b q j < 64 := by have := ha i hi; have := hb j hj; have := S i; /-> this✝¹ : ex a r i < 30;  this✝ : ex b q j < 30;  this : shf s i ≤ 2 -/ omega
  have z (i : Fin 3) : shf 6 i = 0 ∧ shf 6 (3+i) = 0 := by fin_cases i <;> simp [shf]
  have R (i : Fin 3) := k (pf o i) (pf p (pf o i)) (by omega) (by omega)
  --> R : ∀ (i : Fin 3), ex a r ↑((pf o) i) + shf s ↑((pf o) i) + ex b q ↑((pf p) ((pf o) i)) < 64
  have L (i : Fin 3) := k (3+pf o i) (3+pf p (pf o i)) (by omega) (by omega)
  --> L : ∀ (i : Fin 3), ex a r (3 + ↑((pf o) i)) + shf s (3 + ↑((pf o) i)) + ex b q (3 + ↑((pf p) ((pf o) i))) < 64
  obtain ⟨d0,d1,d2,d3,d4,d5⟩ := dg6 (k := pkey a r s o 0+pkey b q 6 o p) (R 0) (R 1) (R 2) (L 0) (L 1) (L 2) (by
    simp only [pkey,sum_range_succ,sum_range_zero,pm0,pm1,pm2,pm_eq,z,show pf 0 = 1 from rfl,Equiv.Perm.one_apply]; ring)
  --> d0 : dg (pkey a r s o 0 + pkey b q 6 o p) 0 = ex a r ↑((pf o) 0) + shf s ↑((pf o) 0) + ex b q ↑((pf p) ((pf o) 0))
  --> d1 : dg (pkey a r s o 0 + pkey b q 6 o p) 1 = ex a r ↑((pf o) 1) + shf s ↑((pf o) 1) + ex b q ↑((pf p) ((pf o) 1))
  --> d2 : dg (pkey a r s o 0 + pkey b q 6 o p) 2 = ex a r ↑((pf o) 2) + shf s ↑((pf o) 2) + ex b q ↑((pf p) ((pf o) 2))
  --> d3 : dg (pkey a r s o 0 + pkey b q 6 o p) 3 = ex a r (3 + ↑((pf o) 0)) + shf s (3 + ↑((pf o) 0)) + ex b q (3 + ↑((pf p) ((pf o) 0)))
  --> d4 : dg (pkey a r s o 0 + pkey b q 6 o p) 4 = ex a r (3 + ↑((pf o) 1)) + shf s (3 + ↑((pf o) 1)) + ex b q (3 + ↑((pf p) ((pf o) 1)))
  --> d5 : dg (pkey a r s o 0 + pkey b q 6 o p) 5 = ex a r (3 + ↑((pf o) 2)) + shf s (3 + ↑((pf o) 2)) + ex b q (3 + ↑((pf p) ((pf o) 2)))
  generalize pkey a r s o 0+_ = K at *
  --> K : ℕ;  d0 : dg K 0 = ex a r ↑((pf o) 0) + shf s ↑((pf o) 0) + ex b q ↑((pf p) ((pf o) 0))
  --> d1 : dg K 1 = ex a r ↑((pf o) 1) + shf s ↑((pf o) 1) + ex b q ↑((pf p) ((pf o) 1))
  --> d2 : dg K 2 = ex a r ↑((pf o) 2) + shf s ↑((pf o) 2) + ex b q ↑((pf p) ((pf o) 2))
  --> d3 : dg K 3 = ex a r (3 + ↑((pf o) 0)) + shf s (3 + ↑((pf o) 0)) + ex b q (3 + ↑((pf p) ((pf o) 0)))
  --> d4 : dg K 4 = ex a r (3 + ↑((pf o) 1)) + shf s (3 + ↑((pf o) 1)) + ex b q (3 + ↑((pf p) ((pf o) 1)))
  --> d5 : dg K 5 = ex a r (3 + ↑((pf o) 2)) + shf s (3 + ↑((pf o) 2)) + ex b q (3 + ↑((pf p) ((pf o) 2)))
  --> ⊢ km α K (x ∘ ⇑(pf o)) = …
  unfold km; congr 1 <;> funext i <;> fin_cases i
  --> ⊢ dg K ↑((fun i => i) ⟨0, ⋯⟩) = … ((fun i => i) ⟨0, ⋯⟩)
  exacts [d0,d1,d2,d3,d4,d5]
lemma sel_eq (k : Fin 3) (a b c) : sel k a b c = ![a,b,c] k := by fin_cases k <;> rfl
lemma one_iff {p : Prop} [Decidable p] : (if p then 1 else 0) = 1 ↔ p := by simp
lemma zero_iff {p : Prop} [Decidable p] : (if p then 0 else 1) = 0 ↔ p := by simp
lemma abs_sum {ι} {s : Finset ι} {f g e : ι → ℝ} (h : ∀ i ∈ s, |f i-g i| ≤ e i) : |∑ i ∈ s, f i-∑ i ∈ s, g i| ≤ ∑ i ∈ s, e i := by
  rw [← sum_sub_distrib]; exact (abs_sum_le_sum_abs _ _).trans (sum_le_sum h)
lemma abs_ml {c f g e : ℝ} (p : 0 ≤ c) (h : |f-g| ≤ e) : |c*f-c*g| ≤ c*e := by rw [← mul_sub,abs_mul,abs_of_nonneg p]; gcongr
lemma dm {n j : ℕ} (h : j < n) (i) : (n*i+j)/n = i ∧ (n*i+j)%n = j := (Nat.div_mod_unique (by omega)).2 ⟨by omega,h⟩
lemma peelL {α : Type} (f : α → ℕ) (v : α) {G : Prop} (h : f v = 0) (k : ∀ x, x = v → f x = 0 → G) : G := k v rfl h
open Lean Meta Elab Tactic in
/-- Turns the outermost `let` of `J` into a variable and an equation. -/
elab "peel_let" : tactic => withMainContext do
  let d ← getLocalDeclFromUserName `J
  let ty := (← instantiateMVars d.type).consumeMData
  let .letE n t v b _ := ty.appFn!.appArg!.consumeMData | throwError "no let"
  let g ← getMainGoal
  let G ← g.getType
  let k := Expr.forallE n t (.forallE `e (mkApp3 (mkConst ``Eq [1]) t (.bvar 0) v) (.forallE `J (mkApp2 ty.appFn!.appFn! (b.liftLooseBVars 0 1) ty.appArg!) G .default) .default) .default
  let m ← mkFreshExprSyntheticOpaqueMVar k
  g.assign (mkApp6 (mkConst ``peelL) t (.lam n t b .default) v G d.toExpr m)
  let (_, m) ← (← m.mvarId!.clear d.fvarId).introN 3 [n, Name.mkSimple ("e_" ++ n.toString), `J]
  replaceMainGoal [m]
def Inv (t k : ℕ) (f : ℕ → ℕ → ℝ) := ∀ c i j l, c < nc t → i+j+l+3*k = cd t c → good t c i j l = 1 → |TT (t%2) (gA (t/2)) (fun i => cl t c i) (gn (t/2)-cv t c-3*k) ![i,j,l]-f (off t 1 c+((cd t c+1)*i+j)) 0| ≤ f (off t 1 c+((cd t c+1)*i+j)) 1
lemma ite_q {c : Prop} [Decidable c] {t k} {a b : ℕ → ℕ → ℝ} (x : c → Inv t k a) (y : ¬c → Inv t k b) : Inv t k fun p w => if c then a p w else b p w := by
  by_cases h : c
  --> h : c
  · simpa only [if_pos h] using x h
  --> h : ¬c
  · simpa only [if_neg h] using y h
lemma lowL {t k f} (hα : ∀ i, 0 < gA (t/2) i) (I : Inv t k f) {mt : ℕ → ℕ → ℕ → ℝ} (M : ∀ d u v, u+v ≤ d → mt d u v = mtt (gA (t/2)) d u v) {c i j l : ℕ} (d : ℕ) (hc : c < nc t) (e : i+j+l+3*k+d = cd t c) (G : good t c i j l = 1) {D : ℕ} (hD : D = 3*k+d)
    (c2 : cd t c+(cl t c 0+cl t c 1+cl t c 2)+4*(t%2)+cv t c = gn (t/2)+2) :
    |TT (t%2) (gA (t/2)) (fun i => cl t c i) (gn (t/2)-cv t c-D) ![i,j,l]-∑ u ∈ range (d+1), ∑ v ∈ range (d-u+1), mt d u v*f (off t 1 c+((cd t c+1)*i+j)+((cd t c+1)*u+v)) 0| ≤ ∑ u ∈ range (d+1), ∑ v ∈ range (d-u+1), mt d u v*f (off t 1 c+((cd t c+1)*i+j)+((cd t c+1)*u+v)) 1 := by
  unfold good at G; rw [one_iff] at G
  --> G : 3 ≤ i + j + cl t c 2 + 4 * (t % 2) ∧ 3 ≤ i + l + cl t c 1 + 4 * (t % 2) ∧ 3 ≤ j + l + cl t c 0 + 4 * (t % 2)
  rw [TTm hα _ _ _ _ _ _ d,show gn (t/2)-cv t c-D+d = gn (t/2)-cv t c-3*k by omega]
  --> ⊢ |∑ u ∈ range (d + 1), ∑ v ∈ range (d - u + 1), mtt (gA (t / 2)) d u v * TT (t % 2) (gA (t / 2)) (fun i => cl t c ↑i) (gn (t / 2) - cv t c - 3 * k) ![i + u, j + v, l + (d - u - v)] - …| ≤ …
  refine abs_sum fun u hu => abs_sum fun v hv => ?_
  --> u : ℕ;  hu : u ∈ range (d + 1);  v : ℕ;  hv : v ∈ range (d - u + 1)
  --> ⊢ |mtt (gA (t / 2)) d u v * TT (t % 2) (gA (t / 2)) (fun i => cl t c ↑i) (gn (t / 2) - cv t c - 3 * k) ![i + u, j + v, l + (d - u - v)] - mt d u v * f (off t 1 c + ((cd t c + 1) * i + j) + ((cd t c + 1) * u + v)) 0| ≤ mt d u v * f (off t 1 c + ((cd t c + 1) * i + j) + ((cd t c + 1) * u + v)) 1
  rw [mem_range] at hu hv
  --> hu : u < d + 1;  hv : v < d - u + 1
  rw [M d u v (by omega),show off t 1 c+((cd t c+1)*i+j)+((cd t c+1)*u+v) = off t 1 c+((cd t c+1)*(i+u)+(j+v)) by ring]
  --> ⊢ |… - mtt (gA (t / 2)) d u v * f (off t 1 c + ((cd t c + 1) * (i + u) + (j + v))) 0| ≤ mtt (gA (t / 2)) d u v * f (off t 1 c + ((cd t c + 1) * (i + u) + (j + v))) 1
  exact abs_ml (by have := hα 0; have := hα 1; have := hα 2; unfold mtt; positivity) (I _ _ _ _ hc (by omega) (by unfold good; rw [one_iff]; /-> ⊢ 3 ≤ i + u + (j + v) + cl t c 2 + 4 * (t % 2) ∧ 3 ≤ i + u + (l + (d - u - v)) + cl t c 1 + 4 * (t % 2) ∧ 3 ≤ j + v + (l + (d - u - v)) + cl t c 0 + 4 * (t % 2) -/ omega))
def PI (m a b p s : ℕ) := ∫ x, pol a x*shm s x*pol b (x∘⇑(pf p)⁻¹) ∂nU m
set_option maxHeartbeats 2000000 in
lemma job_ok (F : Job.Facts) (P : Poly.Facts) {t k} (ht : t < 2*ng) (hk : k < nt t) (ha : tk t k 0 < 2*nk+4) (hb : tk t k 1 < 2*nk+4) :
    tw t k*PI (t%2) (tk t k 0) (tk t k 1) (tk t k 2) (tk t k 3) ≤ (4*π)^3*(tc t k 0+tc t k 1) := by
  obtain ⟨F1,F2,F3,F4,-⟩ := F
  have J : job t = 0 := by
    clear F2 F3; generalize 2*ng = n at ht F4
    induction n with
    | zero => omega
    | succ n ih =>
      rw [jobs,if_neg (by omega),Nat.add_sub_cancel,Nat.add_eq_zero_iff] at F4
      by_cases e : t = n
      · rw [← e,if_neg (by omega)] at F4; exact F4.2
      exact ih (by omega) F4.1
  have PX := P.2.2.2.2.2.1
  obtain ⟨n60,hg⟩ := F1 (t/2) (by omega)
  have hα (i) : 0 < gA (t/2) i := hg i i.2
  replace F2 := F2 t ht; replace F3 := F3 t ht k hk
  clear F1 F4 P hg
  delta job at J
  iterate 2 peel_let
  iterate 1 peel_let
  have U0 (o : ℕ) (a) (h : 0 < gn (t/2)) : u0 o a = VV (t%2) (gA (t/2)∘pf o) (gn (t/2)+1) 0 a := by
    simp only [e_u0,e_al,e_nv]; rw [← Vstep hα _ o a 0 h rfl rfl (B:=0),zero_mul,zero_add]
  clear e_u0
  iterate 1 peel_let
  have U1 (o : ℕ) (a) (h : 1 < gn (t/2)) : u1 o a = VV (t%2) (gA (t/2)∘pf o) (gn (t/2)+1) 1 a := by simp only [e_u1,e_al,e_nv]; exact Vstep hα _ o a 1 h (U0 o _ (Nat.lt_of_succ_lt h)) (U0 o _ (Nat.lt_of_succ_lt h)) (B:=1)
  clear e_u1
  iterate 1 peel_let
  have U2 (o : ℕ) (a) (h : 2 < gn (t/2)) : u2 o a = VV (t%2) (gA (t/2)∘pf o) (gn (t/2)+1) 2 a := by simp only [e_u2,e_al,e_nv]; exact Vstep hα _ o a 2 h (U1 o _ (Nat.lt_of_succ_lt h)) (U1 o _ (Nat.lt_of_succ_lt h)) (B:=2)
  clear e_u2
  iterate 1 peel_let
  have U3 (o : ℕ) (a) (h : 3 < gn (t/2)) : u3 o a = VV (t%2) (gA (t/2)∘pf o) (gn (t/2)+1) 3 a := by simp only [e_u3,e_al,e_nv]; exact Vstep hα _ o a 3 h (U2 o _ (Nat.lt_of_succ_lt h)) (U2 o _ (Nat.lt_of_succ_lt h)) (B:=3)
  clear e_u3
  iterate 1 peel_let
  have U4 (o : ℕ) (a) (h : 4 < gn (t/2)) : u4 o a = VV (t%2) (gA (t/2)∘pf o) (gn (t/2)+1) 4 a := by simp only [e_u4,e_al,e_nv]; exact Vstep hα _ o a 4 h (U3 o _ (Nat.lt_of_succ_lt h)) (U3 o _ (Nat.lt_of_succ_lt h)) (B:=4)
  … (166 more lines like those above)
  iterate 1 peel_let
  have V0 (o : ℕ) (b a) (h : b+0 < gn (t/2)) : v0 o b a = VV (t%2) (gA (t/2)∘pf o) (gn (t/2)-0+1) b a := by
    have T (c) {x : ℝ} (e : c < gn (t/2) → x = VV (t%2) (gA (t/2)∘pf o) (gn (t/2)+1) c a) (q : b = c) : x = VV (t%2) (gA (t/2)∘pf o) (gn (t/2)-0+1) b a := by subst q; exact e h
    rw [e_v0]; exact (ite_p (fun _ => (ite_p (fun _ => (ite_p (fun _ => (ite_p (fun _ => (ite_p (fun _ => T 0 (U0 o a) (by omega)) fun _ => (ite_p (fun _ => T 1 (U1 o a) (by omega)) fun _ => T 2 (U2 o a) (by omega)))) fun _ => (ite_p (fun _ => (ite_p (fun _ => T 3 (U3 o a) (by omega)) fun _ => T 4 (U4 o a) (by omega))) fun _ => (ite_p (fun _ => T 5 (U5 o a) (by omega)) fun _ => T 6 (U6 o a) (by omega))))) fun _ => (ite_p (fun _ => (ite_p (fun _ => (ite_p (fun _ => T 7 (U7 o a) (by omega)) fun _ => T 8 (U8 o a) (by omega))) fun _ => (ite_p (fun _ => T 9 (U9 o a) (by omega)) fun _ => T 10 (U10 o … (2613 more characters)
  clear e_v0
  have S (o : ℕ) (k : ℕ) (v : ℕ → ℕ → ℕ → ℝ) (e : ∀ b a, b+k < gn (t/2) → v o b a = VV (t%2) (gA (t/2)∘pf o) (gn (t/2)-k+1) b a) (b a) (h : b+(k+1) < gn (t/2)) : al o 0*v o b (a+1)+al o 1*v o (b+1) a+al o 2*v o b a = VV (t%2) (gA (t/2)∘pf o) (gn (t/2)-(k+1)+1) b a := by
    rw [e _ _ (by omega),e _ _ (by omega),e _ _ (by omega),show gn (t/2)-(k+1)+1 = gn (t/2)-k by omega]
    simp only [e_al,pm0,pm1,pm2]; exact VE (α := gA (t/2)∘pf o) (fun _ => hα _) ..
  iterate 1 peel_let
  have V1 (o : ℕ) (b a) (h : b+1 < gn (t/2)) : v1 o b a = VV (t%2) (gA (t/2)∘pf o) (gn (t/2)-1+1) b a := by rw [e_v1]; exact S o 0 v0 (V0 o) b a h
  clear e_v1
  iterate 1 peel_let
  have V2 (o : ℕ) (b a) (h : b+2 < gn (t/2)) : v2 o b a = VV (t%2) (gA (t/2)∘pf o) (gn (t/2)-2+1) b a := by rw [e_v2]; exact S o 1 v1 (V1 o) b a h
  clear e_v2
  iterate 1 peel_let
  have V3 (o : ℕ) (b a) (h : b+3 < gn (t/2)) : v3 o b a = VV (t%2) (gA (t/2)∘pf o) (gn (t/2)-3+1) b a := by rw [e_v3]; exact S o 2 v2 (V2 o) b a h
  clear e_v3
  iterate 1 peel_let
  have V4 (o : ℕ) (b a) (h : b+4 < gn (t/2)) : v4 o b a = VV (t%2) (gA (t/2)∘pf o) (gn (t/2)-4+1) b a := by rw [e_v4]; exact S o 3 v3 (V3 o) b a h
  … (70 more lines like those above)
  iterate 36 peel_let
  have J1 : run k = 0 := by
    have := sum_eq_zero_iff.1 (sum_eq_zero_iff.1 (sum_eq_zero_iff.1 J (k/49) (mem_range.2 (by omega))) (k/7%7) (mem_range.2 (by omega))) (k%7) (mem_range.2 (by omega))
    rwa [show k/49*49+k/7%7*7+k%7 = k by omega] at this
  clear J
  rw [e_run] at J1; replace J1 := (if_pos hk).symm.trans J1
  have hl (k o b a p n) : line k o b a p n = ∑ h ∈ range n, atab t o (p+h)*vv k o b (a+2*h) := by simp only [e_line,e_vv,e_an]
  have V (k o b a) (h : k < 28) (h' : b+k < gn (t/2)) : vv k o b a = VV (t%2) (gA (t/2)∘pf o) (gn (t/2)-k+1) b a := by
    clear J1 hl F2 F3 PX ha hb hk ht
    have T (c) {x : ℝ} (e : b+c < gn (t/2) → x = VV (t%2) (gA (t/2)∘pf o) (gn (t/2)-c+1) b a) (q : k = c) : x = VV (t%2) (gA (t/2)∘pf o) (gn (t/2)-k+1) b a := by subst q; exact e h'
    rw [e_vv]; exact (ite_p (fun _ => (ite_p (fun _ => (ite_p (fun _ => (ite_p (fun _ => T 0 (V0 o b a) (by omega)) fun _ => (ite_p (fun _ => T 1 (V1 o b a) (by omega)) fun _ => T 2 (V2 o b a) (by omega)))) fun _ => (ite_p (fun _ => (ite_p (fun _ => T 3 (V3 o b a) (by omega)) fun _ => T 4 (V4 o b a) (by omega))) fun _ => (ite_p (fun _ => T 5 (V5 o b a) (by omega)) fun _ => T 6 (V6 o b a) (by omega))))) fun _ => (ite_p (fun _ => (ite_p (fun _ => T 7 (V7 o b a) (by omega)) fun _ => (ite_p (fun _ => T 8 (V8 o b a) (by omega)) fun _ => T 9 (V9 o b a) (by omega)))) fun _ => (ite_p (fun _ => (ite_p (fun _ => T 10 (V10 o b a) (by omega)) fun _ => T 11 (V11 o b a) (by omega))) fun _ => (ite_p (fun _ => T 12 (V12 o b a) (by omega)) fun _ => T 13 (V13 o b a) (by omega)))))) fun _ => (ite_p (fun _ => (ite_p (fun _ => (ite_p (fun _ => T 14 (V14 o b a) (by omega)) fun _ => (ite_p (fun _ => T 15 (V15 o b a) (by omega)) fun _ => T 16 (V16 o b a) (by omega)))) fun _ => (ite_p (fun _ => (ite_p (fun _ => T 17 (V17 o b a) (by omega)) fun _ => T 18 (V18 o b a) (by omega))) fun _ => (ite_p (fun _ => T 19 (V19 o b a) (by omega)) fun _ => T 20 (V20 o b a) (by omega))))) fun _ => (ite_p (fun _ => (ite_p (fun _ => T 21 (V21 o b a) (by omega)) fun _ => (ite_p (fun _ => T 22 (V22 o b a) (by omega)) fun _ => T 23 (V23 o b a) (by omega)))) fun _ => (ite_p (fun _ => (ite_p (fun _ => T 24 (V24 o b a) (by omega)) fun _ => T 25 (V25 o b a) (by omega))) fun _ => (ite_p (fun _ => T 26 (V26 o b a) (by omega)) fun _ => T 27 (V27 o b a) (by omega))))))
  clear e_line e_vv
  clear e_run
  have T (c i j k) (hc : c < nc t) (e : i+j+k = cd t c) (G : good t c i j k = 1) : |TT (t%2) (gA (t/2)) (fun i => cl t c i) (gn (t/2)-cv t c) ![i,j,k]-tp (off t 1 c+((cd t c+1)*i+j)) 0| ≤ tp (off t 1 c+((cd t c+1)*i+j)) 1 := by
    obtain ⟨c1,c2,c3,c4,c5⟩ := F2 c hc
    clear J1 F2 F3
    have lt {n m i j : ℕ} (a : i < m) (b : j < n) : n*i+j < n*m := by nlinarith only [a,b]
    simp only [e_tp,c5 _ (lt (i:=i) (j:=j) (by omega) (by omega)),Nat.add_sub_cancel_left,dm (show j < cd t c+1 by omega)]
    simp only [e_top,show cd t c-i-j = k by omega,G,show i+j ≤ cd t c by omega,and_self,if_true]
    rw [TT,sum_pf]; refine abs_sum fun o ho => ?_
    have q := c3 o (mem_range.1 ho)
    have G' := Good.perm (m := t%2) (e := ![i,j,k]) (l := fun i => cl t c i) (by unfold good at G; rw [one_iff] at G; exact G) (pf o)
    have s1 : _ = i+j+k := sum3 (pf o) ![i,j,k]
    have s2 : _ = cl t c 0+cl t c 1+cl t c 2 := sum3 (pf o) fun i => cl t c i
    have s3 : _ = cl t c 0/2+cl t c 1/2+cl t c 2/2 := sum3 (pf o) fun i => cl t c i/2
    simp only [pm0,pm1,pm2,sel_eq,e_one,if_true,one_ne_zero,if_false,hl] at q ⊢
    rw [V _ _ _ _ c1 (by omega)]
    refine le_of_eq_of_le ?_ (BBe (α := gA (t/2)∘pf o) (fun _ => hα _) (t%2) ((fun i : Fin 3 => cl t c i)∘pf o) _ _ _ _ q)
    refine congrArg abs (congrArg₂ (· - ·) rfl ?_); refine sum_congr rfl fun g hg => sum_congr rfl fun h hh => ?_
    rw [mem_range] at hg hh; dsimp only [Function.comp_apply] at hg hh ⊢
    have h1 : h < cq t c+cw t c := by unfold cw; omega
    rw [V _ _ _ _ c1 (by omega),add_assoc (off t 0 c)]
    simp only [atab,c4 _ (lt (i:=g) (by unfold cw; omega) h1),Nat.add_sub_cancel_left,dm h1,pm0,pm1,pm2]
  clear e_tp
  clear e_top e_one V hl
  have MT (d u v) (h : u+v ≤ d) : mt d u v = mtt (gA (t/2)) d u v := by rw [e_mt]; exact if_pos h
  have WV (k) (h : k < 21) : Inv t k (wv k) := by
    clear J1 F3
    have W0 : Inv t 0 tp := T
    have S (k : ℕ) {f} (I : Inv t k f) : Inv t (k+1) fun p w => if pr p+3*(k+1) < pc p then ∑ u ∈ range (3+1), ∑ v ∈ range (3-u+1), mt 3 u v*f (p+(pc p*u+v)) w else 0 := by
      intro c i j l hc e G
      obtain ⟨-,c2,-,-,c5⟩ := F2 c hc
      have lt {n m i j : ℕ} (a : i < m) (b : j < n) : n*i+j < n*m := by nlinarith only [a,b]
      simp only [e_pr,e_pc,c5 _ (lt (i:=i) (j:=j) (by omega) (by omega)),Nat.add_sub_cancel_left,dm (show j < cd t c+1 by omega),show i+j+3*(k+1) < cd t c+1 by omega,if_true]
      exact lowL hα I MT 3 hc (by omega) G (by omega) c2
    have W1 : Inv t 1 w1 := by rw [e_w1]; exact S 0 W0
    have W2 : Inv t 2 w2 := by rw [e_w2]; exact S 1 W1
    have W3 : Inv t 3 w3 := by rw [e_w3]; exact S 2 W2
    have W4 : Inv t 4 w4 := by rw [e_w4]; exact S 3 W3
    have W5 : Inv t 5 w5 := by rw [e_w5]; exact S 4 W4
    have W6 : Inv t 6 w6 := by rw [e_w6]; exact S 5 W5
    … (13 more lines like those above)
    have W20 : Inv t 20 w20 := by rw [e_w20]; exact S 19 W19
    have Z {c f} (I : Inv t c f) (q : k = c) : Inv t k f := q ▸ I
    rw [e_wv]; exact (ite_q (fun _ => (ite_q (fun _ => (ite_q (fun _ => (ite_q (fun _ => Z W0 (by omega)) fun _ => Z W1 (by omega))) fun _ => (ite_q (fun _ => Z W2 (by omega)) fun _ => (ite_q (fun _ => Z W3 (by omega)) fun _ => Z W4 (by omega))))) fun _ => (ite_q (fun _ => (ite_q (fun _ => Z W5 (by omega)) fun _ => Z W6 (by omega))) fun _ => (ite_q (fun _ => Z W7 (by omega)) fun _ => (ite_q (fun _ => Z W8 (by omega)) fun _ => Z W9 (by omega)))))) fun _ => (ite_q (fun _ => (ite_q (fun _ => (ite_q (fun _ => Z W10 (by omega)) fun _ => Z W11 (by omega))) fun _ => (ite_q (fun _ => Z W12 (by omega)) fun _ => (ite_q (fun _ => Z W13 (by omega)) fun _ => Z W14 (by omega))))) fun _ => (ite_q (fun _ => (ite_q (fun _ => Z W15 (by omega)) fun _ => (ite_q (fun _ => Z W16 (by omega)) fun _ => Z W17 (by omega)))) fun _ => (ite_q (fun _ => Z W18 (by omega)) fun _ => (ite_q (fun _ => Z W19 (by omega)) fun _ => Z W20 (by omega))))))
  have I (p K) (h : ik p = K+1) : Integrable (km (gA (t/2)) K) (nU (t%2)) ∧ |(∫ x, km (gA (t/2)) K x ∂nU (t%2))/(4*π)^3-iv p 0| ≤ iv p 1 := by
    clear J1 F3
    simp only [e_iv,h,Nat.succ_ne_zero,if_false,Nat.add_sub_cancel]
    rw [e_ik] at h; beta_reduce at h; unfold ikey at h; dsimp only at h
    obtain ⟨c,ec⟩ : ∃ c, cls t 2 p = c := ⟨_,rfl⟩
    rw [ec] at h ⊢; clear ec
    obtain ⟨K',ec⟩ : ∃ K', ck t c*262144+urk (p-off t 2 c) = K' := ⟨_,rfl⟩
    rw [ec] at h; clear ec
    have Z {q : Prop} [Decidable q] (h : (if q then K'+1 else 0) = K+1) : q ∧ K = K' := by by_cases z : q <;> simp [z] at h ⊢; exact h.symm
    obtain ⟨g,rfl⟩ := Z h; clear Z h
    obtain ⟨hc,g1,g2,G⟩ := g
    have c2 := (F2 c hc).2.1
    have G0 := G
    replace G := one_iff.1 G
    have e : km (gA (t/2)) K = mon (gA (t/2)) ![dg K 0,dg K 1,dg K 2] fun i => cl t c i := by
      unfold km; congr 1 <;> funext i
      · fin_cases i <;> rfl
      · simp only [cl,dg,← g1,Nat.div_div_eq_div_mul,pow_add]; rfl
    rw [e]; clear e
    generalize dg K 0 = i at *; generalize dg K 1 = j at *; generalize dg K 2 = l at *
    generalize hd : cd t c-(i+j+l) = d
    have M := monI hα (t%2) (gn (t/2)-cv t c-d) ![i,j,l] (fun i => cl t c i) (show i+j+l+(cl t c 0+cl t c 1+cl t c 2)+_ = _ by omega)
    refine ⟨M.1,?_⟩
    rw [M.2,mul_assoc,mul_div_cancel_left₀ _ (by positivity),← TT]
    rw [e_low]; exact abs_ml (by positivity) (lowL hα (WV (d/3) (by omega)) MT (d%3) hc (by omega) G0 (by omega) c2)
  clear e_iv e_ik
  clear T F2
  generalize tk t k 0 = a at *; generalize tk t k 1 = b at *; generalize tk t k 2 = p at *; generalize tk t k 3 = s at *; generalize tk t k 4 = o at *; generalize tw t k = w at *
  simp only [e_task,e_ib,Nat.add_eq_zero_iff,sum_eq_zero_iff,zero_iff] at J1
  replace I := fun r hr q hq => I _ _ (J1.1 r hr q hq)
  have e : PI (t%2) a b p s = ∫ x, ∑ r ∈ range (sz a), ∑ q ∈ range (sz b), co a r*co b q*km (gA (t/2)) (pkey a r s o 0+pkey b q 6 o p) x ∂nU (t%2) := by
    symm; rw [← nU_perm _ (pf o),PI]; congr 1; ext x
    rw [pol,pol,sum_mul,sum_mul_sum]; refine sum_congr rfl fun r hr => sum_congr rfl fun q hq => ?_
    rw [kmk (PX a ha r (mem_range.1 hr)) (PX b hb q (mem_range.1 hq)) (funext fun i => by simpa [pm_eq,gA,pA] using F3.2 i i.2)]; ring
  rw [← div_le_iff₀' (by positivity)]; refine le_trans ?_ J1.2
  rw [e,integral_finsetSum _ fun r hr => integrable_finsetSum _ fun q hq => (I r hr q hq).1.const_mul _,mul_sum,sum_div]
  refine sum_le_sum fun r hr => ?_
  rw [integral_finsetSum _ fun q hq => (I r hr q hq).1.const_mul _,mul_sum,sum_div,mul_sum]
  refine sum_le_sum fun q hq => ?_
  have Z {u v x y z : ℝ} (h : |x-y| ≤ z) : u*v*x ≤ u*(v*if ((if u<0 then 1 else 0)+(if v<0 then 1 else 0))%2 = 0 then y+z else y-z) := by
    obtain ⟨c,d⟩ := abs_le.1 h
    by_cases a : u<0 <;> by_cases b : v<0 <;> simp only [a,b,if_true,if_false] <;> norm_num <;> rw [← mul_assoc]
    all_goals first | exact mul_le_mul_of_nonneg_left (by linarith only [c,d]) (by nlinarith only [a,b]) | exact mul_le_mul_of_nonpos_left (by linarith only [c,d]) (by nlinarith only [a,b])
  refine le_of_eq_of_le ?_ (Z (I r hr q hq).2)
  rw [integral_const_mul]; ring
end Br
end
end

-- Module Tot
def Tot.Facts : Prop :=
  (((Numerics.«sok» (0 : ℕ) ((Numerics.«nk») + (1 : ℕ)) ((Numerics.«nk») + (1 : ℕ)) (6 : ℕ) (1 : ℝ)) = (0 : ℕ)) ∧ (((Numerics.«sok» (1 : ℕ) ((Numerics.«nk») + (1 : ℕ)) (0 : ℕ) (6 : ℕ) (-(1 : ℝ))) = (0 : ℕ)) ∧ (((Numerics.«sok» (1 : ℕ) ((Numerics.«nk») + (1 : ℕ)) (0 : ℕ) (6 : … (the rest restates the numerics in Lean)
section
noncomputable section
namespace Br
open QM Numerics Finset Real Filter Topology
set_option maxHeartbeats 1000000
lemma tri_sum (f : ℕ → ℕ → ℝ) (n) (h : ∀ a < n, ∀ b < n, f a b = f b a) : ∑ a ∈ range n, ∑ b ∈ range n, f a b = ∑ a ∈ range n, ∑ b ∈ range (a+1), (if a = b then 1 else 2)*f a b := by
  induction n with
  --> h : ∀ a < 0, ∀ b < 0, f a b = f b a
  --> ⊢ ∑ a ∈ range 0, ∑ b ∈ range 0, f a b = ∑ a ∈ range 0, ∑ b ∈ range (a + 1), (if a = b then 1 else 2) * f a b
  | zero => simp
  | succ n ih =>
    --> ih : (∀ a < n, ∀ b < n, f a b = f b a) → ∑ a ∈ range n, ∑ b ∈ range n, f a b = ∑ a ∈ range n, ∑ b ∈ range (a + 1), (if a = b then 1 else 2) * f a b
    --> h : ∀ a < n + 1, ∀ b < n + 1, f a b = f b a
    --> ⊢ ∑ a ∈ range (n + 1), ∑ b ∈ range (n + 1), f a b = ∑ a ∈ range (n + 1), …
    rw [sum_range_succ,sum_range_succ (fun a => ∑ b ∈ range (a+1), _),← ih fun a _ b _ => h a (by omega) b (by omega)]
    --> ⊢ ∑ x ∈ range n, ∑ b ∈ range (n + 1), f x b + ∑ b ∈ range (n + 1), f n b = ∑ a ∈ range n, ∑ b ∈ range n, f a b + ∑ b ∈ range (n + 1), (if n = b then 1 else 2) * f n b
    simp only [sum_range_succ,sum_add_distrib,if_true]
    --> ⊢ ∑ x ∈ range n, ∑ b ∈ range n, f x b + ∑ x ∈ range n, f x n + (∑ b ∈ range n, f n b + f n n) = ∑ x ∈ range n, ∑ b ∈ range n, f x b + (∑ b ∈ range n, (if n = b then 1 else 2) * f n b + 1 * f n n)
    have : ∑ b ∈ range n, (if n = b then 1 else 2)*f n b = ∑ b ∈ range n, (f b n+f n b) := sum_congr rfl fun b hb => by
      --> b : ℕ;  hb : b ∈ range n  ⊢ (if n = b then 1 else 2) * f n b = f b n + f n b
      simp at hb; rw [if_neg (by omega),h b (by omega) n (by omega)]; /-> hb : b < n  ⊢ 2 * f n b = f n b + f n b -/ ring
    rw [this,sum_add_distrib]; /-> ⊢ … = ∑ x ∈ range n, ∑ b ∈ range n, f x b + (∑ x ∈ range n, f x n + ∑ x ∈ range n, f n x + 1 * f n n) -/ ring
def SF (o : ℕ) (x : C3) := ∑ a ∈ range nk, Sy (spn a) (pol (o+a)) x
def RP (c : Space) (x : C3) := ∑ i : Fin 3, VP i (2*nk+1+i) c x
section
variable (P : Poly.Facts) (F : Job.Facts)
include P F
lemma bnd_ok {m a b p s w} (ha : Ok m a) (hb : Ok m b) (h : bok m a b p s w = 0) : w*PI m a b p s ≤ (4*π)^3*bnd a b p s w := by
  by_cases z : w = 0
  --> z : w = 0
  · simp [bnd,z]
  --> z : ¬w = 0
  obtain ⟨a1,a2,a3,a4,a5,a6,a7,a8⟩ := (zero_iff.1 h).resolve_left z
  --> a1 : tid a b p s (if w < 0 then 1 else 0) / 343 < 2 * ng
  --> a2 : tid a b p s (if w < 0 then 1 else 0) / 343 % 2 = m
  --> a3 : tid a b p s (if w < 0 then 1 else 0) % 343 < nt (tid a b p s (if w < 0 then 1 else 0) / 343)
  --> a4 : tk (tid a b p s (if w < 0 then 1 else 0) / 343) (tid a b p s (if w < 0 then 1 else 0) % 343) 0 = a
  --> a5 : tk (tid a b p s (if w < 0 then 1 else 0) / 343) (tid a b p s (if w < 0 then 1 else 0) % 343) 1 = b
  --> a6 : tk (tid a b p s (if w < 0 then 1 else 0) / 343) (tid a b p s (if w < 0 then 1 else 0) % 343) 2 = p
  --> a7 : tk (tid a b p s (if w < 0 then 1 else 0) / 343) (tid a b p s (if w < 0 then 1 else 0) % 343) 3 = s
  --> a8 : tw (tid a b p s (if w < 0 then 1 else 0) / 343) (tid a b p s (if w < 0 then 1 else 0) % 343) = w
  have := job_ok F P a1 a3 (a4.trans_lt ha.1) (a5.trans_lt hb.1)
  rw [a2,a4,a5,a6,a7,a8] at this; /-> this : w * PI m a b p s ≤ (4 * π) ^ 3 * (tc (tid a b p s (if w < 0 then 1 else 0) / 343) (tid a b p s (if w < 0 then 1 else 0) % 343) 0 + tc (tid a b p s (if w < 0 then 1 else 0) / 343) (tid a b p s (if w < 0 then 1 else 0) % 343) 1) -/ simpa only [bnd,if_neg z] using this
lemma sbd_ok {m u v s w} (hu : ∀ a < nk, Ok m (u+a)) (hv : ∀ a < nk, Ok m (v+a)) (h : sok m u v s w = 0) (i : ∀ (x : C3) (σ : P3'), shm s (x∘σ) = shm s x)
    (sy : ∀ a < nk, ∀ b < nk, ip m (fun x => shm s x*Sy (spn a) (pol (u+a)) x) (Sy (spn b) (pol (v+b))) = ip m (fun x => shm s x*Sy (spn b) (pol (u+b)) x) (Sy (spn a) (pol (v+a)))) :
    w*ip m (fun x => shm s x*SF u x) (SF v) ≤ (4*π)^3*sbd u v s w := by
  have e (z a x) : shm s x*Sy z (pol a) x = Sy z (fun x => pol a x*shm s x) x := by simp only [Sy,i,mul_sum]; /-> ⊢ ∑ i, shm s x * (yy z i * pol a (x ∘ ⇑i⁻¹)) = ∑ x_1, yy z x_1 * (pol a (x ∘ ⇑x_1⁻¹) * shm s x) -/ exact sum_congr rfl fun _ _ => by ring
  have l (a) (h : a < nk) : L2 m fun x => pol (u+a) x*shm s x := lpol P (hu a h) _ _
  unfold SF; simp only [mul_sum,e] at sy ⊢
  --> sy : ∀ a < nk, ∀ b < nk, ip m (fun x => Sy (spn a) (fun x => pol (u + a) x * shm s x) x) (Sy (spn b) (pol (v + b))) = ip m (fun x => Sy (spn b) (fun x => pol (u + b) x * shm s x) x) (Sy (spn a) (pol (v + a)))
  --> ⊢ (w * ip m (fun x => ∑ x_1 ∈ range nk, Sy (spn x_1) (fun x => pol (u + x_1) x * shm s x) x) fun x => ∑ a ∈ range nk, Sy (spn a) (pol (v + a)) x) ≤ (4 * π) ^ 3 * sbd u v s w
  rw [ip_ss _ (fun a h => (l a (mem_range.1 h)).sy _) fun a h => (lpol0 P (hv a (mem_range.1 h))).sy _,tri_sum _ _ sy]
  --> ⊢ w * ∑ a ∈ range nk, ∑ b ∈ range (a + 1), (if a = b then 1 else 2) * ip m (fun x => Sy (spn a) (fun x => pol (u + a) x * shm s x) x) (Sy (spn b) (pol (v + b))) ≤ (4 * π) ^ 3 * sbd u v s w
  simp only [sbd,mul_sum]; simp only [sok,sum_eq_zero_iff] at h
  --> h : ∀ i ∈ range nk, ∀ i_1 ∈ range (i + 1), ∀ i_2 ∈ range 6, bok m (u + i) (v + i_1) i_2 s (w * ↑(if i = i_1 then 1 else 2) * cp (spn i) (spn i_1) i_2) = 0
  --> ⊢ ∑ x ∈ range nk, ∑ i ∈ range (x + 1), w * ((if x = i then 1 else 2) * ip m (fun x_1 => Sy (spn x) (fun x_2 => pol (u + x) x_2 * shm s x_2) x_1) (Sy (spn i) (pol (v + i)))) ≤ ∑ x ∈ range nk, ∑ x_1 ∈ range (x + 1), ∑ i ∈ range 6, (4 * π) ^ 3 * bnd (u + x) (v + x_1) i s (w * ↑(if x = x_1 then 1 else 2) * cp (spn x) (spn x_1) i)
  refine sum_le_sum fun a ha => sum_le_sum fun b hb => ?_
  --> a : ℕ;  ha : a ∈ range nk;  b : ℕ;  hb : b ∈ range (a + 1)
  --> ⊢ w * ((if a = b then 1 else 2) * ip m (fun x => Sy (spn a) (fun x => pol (u + a) x * shm s x) x) (Sy (spn b) (pol (v + b)))) ≤ ∑ i ∈ range 6, (4 * π) ^ 3 * bnd (u + a) (v + b) i s (w * ↑(if a = b then 1 else 2) * cp (spn a) (spn b) i)
  have A := mem_range.1 ha; have B : b < nk := by have := mem_range.1 hb; /-> A : a < nk;  this : b < a + 1 -/ omega
  --> A : a < nk
  rw [ip_sy (l a A) (lpol0 P (hv b B)),mul_sum,mul_sum]
  --> ⊢ ∑ i ∈ range 6, w * ((if a = b then 1 else 2) * (cp (spn a) (spn b) i * ∫ (x : C3), pol (u + a) x * shm s x * pol (v + b) (x ∘ ⇑(pf i)⁻¹) ∂nU m)) ≤ …
  refine sum_le_sum fun p hp => le_of_eq_of_le ?_ (bnd_ok P F (hu a A) (hv b B) (h a ha b hb p hp))
  --> p : ℕ;  hp : p ∈ range 6
  --> ⊢ w * ((if a = b then 1 else 2) * (cp (spn a) (spn b) p * ∫ (x : C3), pol (u + a) x * shm s x * pol (v + b) (x ∘ ⇑(pf p)⁻¹) ∂nU m)) = w * ↑(if a = b then 1 else 2) * cp (spn a) (spn b) p * PI m (u + a) (v + b) p s
  rw [PI]; push_cast; /-> ⊢ … = (w * if a = b then 1 else 2) * cp (spn a) (spn b) p * ∫ (x : C3), pol (u + a) x * shm s x * pol (v + b) (x ∘ ⇑(pf p)⁻¹) ∂nU m -/ ring
lemma pbd_ok {m a b w} {i j : Fin 3} (ha : Ok m a) (hb : Ok m b) (h : pok m a b i j w = 0) (c : Space) : w*ip m (VP i a c) (VP j b c) ≤ ‖c‖^2/3*((4*π)^3*pbd a b i j w) := by
  have e : ip m (VP i a c) (VP j b c) = ‖c‖^2/3*∑ k, ip m (VP i a (unit k)) (VP j b (unit k)) := by
    have := VP_rot m i j a b c; rw [Fin.sum_univ_three]; /-> this : ∀ (k : Fin 3), ip m (VP i a c) (VP j b c) = ‖c‖ ^ 2 * ip m (VP i a (unit k)) (VP j b (unit k))  ⊢ ip m (VP i a c) (VP j b c) = ‖c‖ ^ 2 / 3 * (ip m (VP i a (unit 0)) (VP j b (unit 0)) + ip m (VP i a (unit 1)) (VP j b (unit 1)) + ip m (VP i a (unit 2)) (VP j b (unit 2))) -/ linarith [this 0,this 1,this 2]
  rw [e,mul_left_comm]; refine mul_le_mul_of_nonneg_left ?_ (by positivity)
  --> ⊢ w * ∑ k, ip m (VP i a (unit k)) (VP j b (unit k)) ≤ (4 * π) ^ 3 * pbd a b (↑i) (↑j) w
  simp only [VP,ip_sy (lpolv P ha _ _) (lpolv P hb _ _)]; rw [sum_comm,pbd,mul_sum,mul_sum]
  --> ⊢ ∑ i_1 ∈ range 6, w * ∑ x, cp 0 0 i_1 * ∫ (x_1 : C3), inner ℝ (unit x) (x_1 i) * pol a x_1 * (inner ℝ (unit x) ((x_1 ∘ ⇑(pf i_1)⁻¹) j) * pol b (x_1 ∘ ⇑(pf i_1)⁻¹)) ∂nU m ≤ ∑ i_1 ∈ range 6, (4 * π) ^ 3 * ∑ s ∈ range 6, bnd a b i_1 s (w * cp 0 0 i_1 * dc (↑i) (pinv i_1 ↑j) s)
  simp only [pok,sum_eq_zero_iff] at h
  --> h : ∀ i_1 ∈ range 6, ∀ i_2 ∈ range 6, bok m a b i_1 i_2 (w * cp 0 0 i_1 * dc (↑i) (pinv i_1 ↑j) i_2) = 0
  refine sum_le_sum fun p hp => ?_
  --> p : ℕ;  hp : p ∈ range 6
  --> ⊢ w * ∑ x, cp 0 0 p * ∫ (x_1 : C3), … * (inner ℝ (unit x) ((x_1 ∘ ⇑(pf p)⁻¹) j) * pol b (x_1 ∘ ⇑(pf p)⁻¹)) ∂nU m ≤ (4 * π) ^ 3 * ∑ s ∈ range 6, bnd a b p s (w * cp 0 0 p * dc (↑i) (pinv p ↑j) s)
  rw [mul_sum _ _ ((4*π)^3)]; refine le_of_eq_of_le ?_ (sum_le_sum fun s hs => bnd_ok P F ha hb (h p hp s hs))
  --> ⊢ … = ∑ i_1 ∈ range 6, w * cp 0 0 p * dc (↑i) (pinv p ↑j) i_1 * PI m a b p i_1
  simp only [mul_assoc w,mul_assoc (cp ..),← mul_sum]; congr 2
  --> ⊢ ∑ i_1, ∫ (x : C3), inner ℝ (unit i_1) (x i) * pol a x * (inner ℝ (unit i_1) ((x ∘ ⇑(pf p)⁻¹) j) * pol b (x ∘ ⇑(pf p)⁻¹)) ∂nU m = ∑ i_1 ∈ range 6, dc (↑i) (pinv p ↑j) i_1 * PI m a b p i_1
  have l (s) : L2 m fun x => pol a x*shm s x := lpol P ha _ _
  simp only [PI,← integral_const_mul]
  --> ⊢ … = ∑ i_1 ∈ range 6, ∫ (a_1 : C3), dc (↑i) (pinv p ↑j) i_1 * (pol a a_1 * shm i_1 a_1 * pol b (a_1 ∘ ⇑(pf p)⁻¹)) ∂nU m
  rw [← integral_finsetSum _ fun k _ => (lpolv P ha _ _).int ((lpolv P hb _ _).perm _),← integral_finsetSum _ fun s _ => ((l s).int ((lpol0 P hb).perm _)).const_mul _]
  --> ⊢ ∫ (a_1 : C3), ∑ i_1, inner ℝ (unit i_1) (a_1 i) * pol a a_1 * (inner ℝ (unit i_1) ((a_1 ∘ ⇑(pf p)⁻¹) j) * pol b (a_1 ∘ ⇑(pf p)⁻¹)) ∂nU m = ∫ (a_1 : C3), ∑ i_1 ∈ range 6, … ∂nU m
  congr 1; ext x
  --> x : C3
  --> ⊢ ∑ i_1, inner ℝ (unit i_1) (x i) * pol a x * (inner ℝ (unit i_1) ((x ∘ ⇑(pf p)⁻¹) j) * pol b (x ∘ ⇑(pf p)⁻¹)) = ∑ i_1 ∈ range 6, dc (↑i) (pinv p ↑j) i_1 * (pol a x * shm i_1 x * pol b (x ∘ ⇑(pf p)⁻¹))
  have : pinv p j = (pf p)⁻¹ j := by
    simp only [pinv,pm0,pm1]; clear h e; generalize pf p = σ; revert σ j; /-> ⊢ ∀ {j : Fin 3} (σ : P3'), (if ↑(σ 0) = ↑j then 0 else if ↑(σ 1) = ↑j then 1 else 2) = ↑(σ⁻¹ j) -/ decide
  rw [this]; simp only [Function.comp_apply]; generalize (pf p)⁻¹ j = k
  --> k : Fin 3
  --> ⊢ ∑ x_1, inner ℝ (unit x_1) (x i) * pol a x * (inner ℝ (unit x_1) (x k) * pol b (x ∘ ⇑(pf p)⁻¹)) = ∑ i_1 ∈ range 6, dc (↑i) (↑k) i_1 * …
  have d : ∑ s ∈ range 6, dc i k s*shm s x = ∑ t, inner ℝ (unit t) (x i)*inner ℝ (unit t) (x k) := by
    fin_cases i <;> fin_cases k <;> simp [sum_range_succ,dc,shm,mon,shf,Fin.prod_univ_three,-Fin.val_eq_zero_iff,ds,dv,Sphere.norm_sq,unit,EuclideanSpace.inner_single_left,Fin.sum_univ_three] <;> ring
  simp only [sum_range_succ,sum_range_zero,Fin.sum_univ_three] at d ⊢
  --> d : 0 + dc (↑i) (↑k) 0 * shm 0 x + dc (↑i) (↑k) 1 * shm 1 x + dc (↑i) (↑k) 2 * shm 2 x + dc (↑i) (↑k) 3 * shm 3 x + dc (↑i) (↑k) 4 * shm 4 x + dc (↑i) (↑k) 5 * shm 5 x = inner ℝ (unit 0) (x i) * inner ℝ (unit 0) (x k) + inner ℝ (unit 1) (x i) * inner ℝ (unit 1) (x k) + inner ℝ (unit 2) (x i) * inner ℝ (unit 2) (x k)
  --> ⊢ (long)
  linear_combination -pol a x*pol b (x∘⇑(pf p)⁻¹)*d
theorem both (T : Tot.Facts) {U : ℝ} (h0 : ener ≤ U) (hU : sbd (nk+1) 0 6 1+(U-ener)*sbd 0 0 7 (-1) < 0) : ener ≤ quantity ∧ quantity < U := by
  obtain ⟨⟨s1,s2,s3,s4⟩,p1,s5,p2,hE,-⟩ := T
  --> s1 : sok 0 (nk + 1) (nk + 1) 6 1 = 0;  s2 : sok 1 (nk + 1) 0 6 (-1) = 0
  --> s3 : sok 1 (nk + 1) 0 6 1 = 0;  s4 : sok 1 0 0 7 (-1) = 0
  --> p1 : ∀ i < 3, pok 1 (2 * nk + 1 + i) nk i 2 (-1) = 0 ∧ ∀ j < 3, pok 0 (2 * nk + 1 + i) (2 * nk + 1 + j) i j 1 = 0
  --> s5 : 101 * sbd (nk + 1) (nk + 1) 6 1 + sbd (nk + 1) 0 6 (-1) < 0
  --> p2 : 101 * ∑ i ∈ range 3, ∑ j ∈ range 3, pbd (2 * nk + 1 + i) (2 * nk + 1 + j) i j 1 + ∑ i ∈ range 3, pbd (2 * nk + 1 + i) nk i 2 (-1) < 0
  --> hE : ener ≤ -1342.735
  have C : 0 < (4*π)^3 := by positivity
  have o1 (m a) (h : a < nk) : Ok m (nk+1+a) := by unfold Ok; /-> ⊢ nk + 1 + a < 2 * nk + 4 ∧ (m = 1 ∨ nk < nk + 1 + a) -/ omega
  have o2 (a) (h : a < nk) : Ok 1 (0+a) := by unfold Ok; /-> ⊢ 0 + a < 2 * nk + 4 ∧ (1 = 1 ∨ nk < 0 + a) -/ omega
  have o3 (m) (i : Fin 3) : Ok m (2*nk+1+i) := by unfold Ok; /-> ⊢ 2 * nk + 1 + ↑i < 2 * nk + 4 ∧ (m = 1 ∨ nk < 2 * nk + 1 + ↑i) -/ omega
  have o4 : Ok 1 nk := by unfold Ok; /-> ⊢ nk < 2 * nk + 4 ∧ (1 = 1 ∨ nk < nk) -/ omega
  have S : Sd ener (SF 0) (SF (nk+1)) := by unfold SF; /-> ⊢ Sd ener (fun x => ∑ a ∈ range nk, Sy (spn a) (pol (0 + a)) x) fun x => ∑ a ∈ range nk, Sy (spn a) (pol (nk + 1 + a)) x -/ simpa using Sd.sum (range nk) 1 fun a h => sdS P (mem_range.1 h)
  have en {w} (h : sok 1 (nk+1) 0 6 w = 0) := sbd_ok P F (o1 1) o2 h (by simp [shm6]) fun a ha b hb => by
    --> w : ℝ;  h : sok 1 (nk + 1) 0 6 w = 0;  a : ℕ;  ha : a < nk;  b : ℕ;  hb : b < nk
    --> ⊢ ip 1 (fun x => shm 6 x * Sy (spn a) (pol (nk + 1 + a)) x) (Sy (spn b) (pol (0 + b))) = ip 1 (fun x => shm 6 x * Sy (spn b) (pol (nk + 1 + b)) x) (Sy (spn a) (pol (0 + a)))
    have A := sdS P ha; have B := sdS P hb
    --> A : Sd ener (Sy (spn a) (pol a)) (Sy (spn a) (pol (nk + 1 + a)))
    --> B : Sd ener (Sy (spn b) (pol b)) (Sy (spn b) (pol (nk + 1 + b)))
    simp only [shm6,one_mul,zero_add]; /-> ⊢ ip 1 (fun x => Sy (spn a) (pol (nk + 1 + a)) x) (Sy (spn b) (pol b)) = ip 1 (fun x => Sy (spn b) (pol (nk + 1 + b)) x) (Sy (spn a) (pol a)) -/ rw [← A.ip B.1,← B.ip A.1,(isBF _).symm _ _ A.1 B.1]
  --> en : ∀ {w : ℝ}, sok 1 (nk + 1) 0 6 w = 0 → w * ip 1 (fun x => shm 6 x * SF (nk + 1) x) (SF 0) ≤ (4 * π) ^ 3 * sbd (nk + 1) 0 6 w
  have va := sbd_ok P F (o1 0) (o1 0) s1 (by simp [shm6]) fun a _ b _ => by simp only [shm6,one_mul]; /-> a : ℕ;  x✝¹ : a < nk;  b : ℕ;  x✝ : b < nk  ⊢ ip 0 (fun x => Sy (spn a) (pol (nk + 1 + a)) x) (Sy (spn b) (pol (nk + 1 + b))) = ip 0 (fun x => Sy (spn b) (pol (nk + 1 + b)) x) (Sy (spn a) (pol (nk + 1 + a))) -/ exact ip_comm ..
  --> va : 1 * ip 0 (fun x => shm 6 x * SF (nk + 1) x) (SF (nk + 1)) ≤ (4 * π) ^ 3 * sbd (nk + 1) (nk + 1) 6 1
  have no := sbd_ok P F o2 o2 s4 (by simp [shm7,DDp]) fun a _ b _ => by unfold ip; congr 1; ext; /-> a : ℕ;  x✝² : a < nk;  b : ℕ;  x✝¹ : b < nk;  x✝ : C3  ⊢ (fun x => shm 7 x * Sy (spn a) (pol (0 + a)) x) x✝ * Sy (spn b) (pol (0 + b)) x✝ = (fun x => shm 7 x * Sy (spn b) (pol (0 + b)) x) x✝ * Sy (spn a) (pol (0 + a)) x✝ -/ ring
  --> no : -1 * ip 1 (fun x => shm 7 x * SF 0 x) (SF 0) ≤ (4 * π) ^ 3 * sbd 0 0 7 (-1)
  simp only [shm6,one_mul] at en va
  --> en : ∀ {w : ℝ}, sok 1 (nk + 1) 0 6 w = 0 → w * ip 1 (fun x => SF (nk + 1) x) (SF 0) ≤ (4 * π) ^ 3 * sbd (nk + 1) 0 6 w
  --> va : ip 0 (fun x => SF (nk + 1) x) (SF (nk + 1)) ≤ (4 * π) ^ 3 * sbd (nk + 1) (nk + 1) 6 1
  have ad {f : C3 → ℝ} (t : Trial f) (h : ∀ x, f (x∘Equiv.swap 0 1) = -f x) : Ad f := (smoothable_pauli 2).admits t fun i j a b x => by
    --> f : C3 → ℝ;  t : Trial f;  h : ∀ (x : Fin 3 → Space), f (x ∘ ⇑(Equiv.swap 0 1)) = -f x;  i j : Fin 3
    --> a : i ≠ j;  b : ↑i < 2 ↔ ↑j < 2;  x : Fin 3 → Space  ⊢ f (x ∘ ⇑(Equiv.swap i j)) = -f x
    rw [(by decide : ∀ i j : Fin 3, i ≠ j → (i.1<2 ↔ j.1<2) → Equiv.swap i j = Equiv.swap 0 1) i j a b,h]
  constructor
  swap
  --> ⊢ quantity < U
  · refine (regular_molecule 3 2 nuclei).groundEnergy_lt (ad S.1 fun x => by simp [SF,Sy_anti]) ?_
    --> ⊢ (molecule 3 2 nuclei).energy (SF 0) < U * ∫ (x : Config 3), SF 0 x ^ 2
    have e : ip 1 (fun x => shm 7 x*SF 0 x) (SF 0) = ∫ x, SF 0 x^2 := by
      rw [ip,nU_eq]; apply integral_congr_ae; filter_upwards [Om1,aePos] with x a p
      --> x : C3;  a : Om 1 x = 1 / DD x;  p : Pos x  ⊢ Om 1 x * (shm 7 x * SF 0 x * SF 0 x) = SF 0 x ^ 2
      have := p.D; rw [a,shm7]; /-> this : 0 < DD x  ⊢ 1 / DD x * (DD x * SF 0 x * SF 0 x) = SF 0 x ^ 2 -/ field_simp
    have b := en s3; rw [← S.ip S.1,BF,form_self] at b; simp only [← sq] at b
    --> b : 1 * (Sys.energy (SF 0) - ener * ∫ (x : C3), SF 0 x ^ 2) ≤ (4 * π) ^ 3 * sbd (nk + 1) 0 6 1
    rw [e] at no
    --> no : -1 * ∫ (x : C3), SF 0 x ^ 2 ≤ (4 * π) ^ 3 * sbd 0 0 7 (-1)
    linarith [mul_le_mul_of_nonneg_left no (sub_nonneg.2 h0),mul_neg_of_pos_of_neg C hU]
  --> ⊢ ener ≤ quantity
  have D (t c) : Sd ener (fun x => t*SF 0 x+VP 2 nk c x) fun x => t*SF (nk+1) x+RP c x := S.lin (sdP P c) t
  refine lehm (by norm_num at hE ⊢; exact hE) ⟨⟨fun c x => c.1*SF 0 x+VP 2 nk c.2 x,fun a b => by ext x; simp [VP,Sy,inner_add_left,add_mul,mul_add,sum_add_distrib]; ring⟩,fun t c => by ext x; simp [VP_smul]; ring⟩ (fun c => ad (D c.1 c.2).1 fun x => by simp [SF,VP,Sy_anti]; ring) ?_
  --> ⊢ ∀ (c : ℝ × Space), c ≠ 0 → ∀ (g : C3 → ℝ), Trial g → 2 * BF ener ({ toFun := fun c x => c.1 * SF 0 x + VP 2 nk c.2 x, map_add' := ⋯, map_smul' := ⋯ } c) g < BF ener ({ toFun := fun c x => c.1 * SF 0 x + VP 2 nk c.2 x, map_add' := ⋯, map_smul' := ⋯ } c) ({ toFun := fun c x => c.1 * SF 0 x + VP 2 nk c.2 x, map_add' := ⋯, map_smul' := ⋯ } c) + (∫ (x : C3), WW x * g x ^ 2) / 101
  rintro ⟨t,c⟩ n g hg
  --> t : ℝ;  c : Space;  n : (t, c) ≠ 0;  g : C3 → ℝ;  hg : Trial g
  --> ⊢ 2 * BF ener (… (t, c)) g < BF ener (… (t, c)) (… (t, c)) + (∫ (x : C3), WW x * g x ^ 2) / 101
  simp only [LinearMap.coe_mk,AddHom.coe_mk]
  --> ⊢ 2 * BF ener (fun x => t * SF 0 x + VP 2 nk c x) g < (BF ener (fun x => t * SF 0 x + VP 2 nk c x) fun x => t * SF 0 x + VP 2 nk c x) + (∫ (x : C3), WW x * g x ^ 2) / 101
  have ls {m o} (h : ∀ a < nk, Ok m (o+a)) : L2 m (SF o) := memLp_finsetSum _ fun a k => (lpol0 P (h a (mem_range.1 k))).sy _
  have lv {m a} (h : Ok m a) (i) : L2 m (VP i a c) := (lpolv P h c i).sy _
  have lr (m) : L2 m (RP c) := memLp_finsetSum _ fun i _ => lv (o3 m i) i
  have pn (b) (x : C3) (σ : P3') : pol b ((-x)∘σ) = pol b (x∘σ) := pol_iso (.neg ℝ) b (x∘σ)
  have e1 (o x) : SF o (-x) = SF o x := by simp only [SF,Sy,pn]
  have e2 (i a x) : VP i a c (-x) = -VP i a c x := by simp only [VP,Sy,pn]; /-> ⊢ ∑ x_1, yy 0 x_1 * (inner ℝ c (((-x) ∘ ⇑x_1⁻¹) i) * pol a (x ∘ ⇑x_1⁻¹)) = -∑ x_1, yy 0 x_1 * (inner ℝ c ((x ∘ ⇑x_1⁻¹) i) * pol a (x ∘ ⇑x_1⁻¹)) -/ simp
  have l : L2 0 fun x => t*SF (nk+1) x+RP c x := (MemLp.const_mul (ls (o1 0)) t).add (lr 0)
  have i1 := ((nU_int _ _).1 (l.int l)).const_mul 101
  --> i1 : Integrable (fun x => 101 * (Om 0 x * ((t * SF (nk + 1) x + RP c x) * (t * SF (nk + 1) x + RP c x)))) volume
  have i2 : Integrable fun x => WW x*g x^2/101 := (wWW.mul_rapid (by fun_prop)).integrable.div_const _
  have d := integral_mono_ae (((D t c).2 g hg).1.const_mul 2) (i1.fun_add i2) (dual.mono fun x h => h _ _)
  --> d : ∫ (x : C3), 2 * ((fun x => t * SF (nk + 1) x + RP c x) x / DD x * g x) ∂volume ≤ ∫ (x : C3), 101 * (Om 0 x * ((t * SF (nk + 1) x + RP c x) * (t * SF (nk + 1) x + RP c x))) + WW x * g x ^ 2 / 101 ∂volume
  rw [integral_add i1 i2,integral_const_mul,integral_const_mul,integral_div,← ((D t c).2 g hg).2,← nU_eq,← ip,ip_eo (ls (o1 0)) (ls (o1 0)) (lr 0) (lr 0) (by simp [RP,e1,e2])] at d
  --> d : 2 * BF ener (fun x => t * SF 0 x + VP 2 nk c x) g ≤ 101 * (t ^ 2 * ip 0 (SF (nk + 1)) (SF (nk + 1)) + ip 0 (RP c) (RP c)) + (∫ (a : C3), WW a * g a ^ 2) / 101
  rw [(D t c).ip (D t c).1,ip_eo (ls (o1 1)) (ls o2) (lr 1) (lv o4 2) (by simp [RP,e1,e2])]
  --> ⊢ … < t ^ 2 * ip 1 (SF (nk + 1)) (SF 0) + ip 1 (RP c) (VP 2 nk c) + (∫ (x : C3), WW x * g x ^ 2) / 101
  have a : 101*ip 0 (SF (nk+1)) (SF (nk+1))-ip 1 (SF (nk+1)) (SF 0) < 0 := by linarith [en s2,mul_neg_of_pos_of_neg C s5]
  obtain ⟨K,k,b⟩ : ∃ K < 0, 101*ip 0 (RP c) (RP c)-ip 1 (RP c) (VP 2 nk c) ≤ ‖c‖^2/3*K := by
    refine ⟨_,mul_neg_of_pos_of_neg C p2,?_⟩
    --> ⊢ … ≤ ‖c‖ ^ 2 / 3 * ((4 * π) ^ 3 * (101 * ∑ i ∈ range 3, ∑ j ∈ range 3, pbd (2 * nk + 1 + i) (2 * nk + 1 + j) i j 1 + ∑ i ∈ range 3, pbd (2 * nk + 1 + i) nk i 2 (-1)))
    unfold RP; rw [ip_ss _ (fun i _ => lv (o3 0 i) i) fun i _ => lv (o3 0 i) i,ip_sum _ (fun i _ => lv (o3 1 i) i) (lv o4 2)]
    --> ⊢ 101 * ∑ i, ∑ j, ip 0 (VP i (2 * nk + 1 + ↑i) c) (VP j (2 * nk + 1 + ↑j) c) - ∑ i, ip 1 (VP i (2 * nk + 1 + ↑i) c) (VP 2 nk c) ≤ …
    have u := sum_le_sum (s := univ) fun (i : Fin 3) _ => pbd_ok P F (i:=i) (j:=2) (o3 1 i) o4 (p1 i i.2).1 c
    --> u : ∑ i, -1 * ip 1 (VP i (2 * nk + 1 + ↑i) c) (VP 2 nk c) ≤ ∑ i, ‖c‖ ^ 2 / 3 * ((4 * π) ^ 3 * pbd (2 * nk + 1 + ↑i) nk (↑i) (↑2) (-1))
    have v := sum_le_sum (s := univ) fun (i : Fin 3) _ => sum_le_sum (s := univ) fun (j : Fin 3) _ => pbd_ok P F (i:=i) (j:=j) (o3 0 i) (o3 0 j) ((p1 i i.2).2 j j.2) c
    --> v : ∑ i, ∑ i_1, 1 * ip 0 (VP i (2 * nk + 1 + ↑i) c) (VP i_1 (2 * nk + 1 + ↑i_1) c) ≤ ∑ i, ∑ i_1, ‖c‖ ^ 2 / 3 * ((4 * π) ^ 3 * pbd (2 * nk + 1 + ↑i) (2 * nk + 1 + ↑i_1) (↑i) (↑i_1) 1)
    simp only [← mul_sum,sum_range,Fin.val_two] at u v ⊢; /-> u : -1 * ∑ i, … ≤ ‖c‖ ^ 2 / 3 * ((4 * π) ^ 3 * ∑ i, pbd (2 * nk + 1 + ↑i) nk (↑i) 2 (-1));  v : 1 * ∑ i, ∑ i_1, … ≤ ‖c‖ ^ 2 / 3 * ((4 * π) ^ 3 * ∑ i, ∑ i_1, …)  ⊢ … ≤ ‖c‖ ^ 2 / 3 * ((4 * π) ^ 3 * (101 * ∑ i, ∑ i_1, pbd (2 * nk + 1 + ↑i) (2 * nk + 1 + ↑i_1) (↑i) (↑i_1) 1 + ∑ i, pbd (2 * nk + 1 + ↑i) nk (↑i) 2 (-1))) -/ linarith only [u,v]
  have a' := mul_nonpos_of_nonneg_of_nonpos (sq_nonneg t) a.le
  --> a' : t ^ 2 * (101 * ip 0 (SF (nk + 1)) (SF (nk + 1)) - ip 1 (SF (nk + 1)) (SF 0)) ≤ 0
  have k' := mul_nonpos_of_nonneg_of_nonpos (sq_nonneg ‖c‖) k.le
  --> k' : ‖c‖ ^ 2 * K ≤ 0
  by_cases z : t = 0
  --> z : t = 0
  · have : c ≠ 0 := by simpa [z] using n
    linarith only [d,b,a',mul_neg_of_pos_of_neg (show 0 < ‖c‖^2 by positivity) k]
  --> z : ¬t = 0
  · linarith only [d,b,k',mul_neg_of_pos_of_neg (show 0 < t^2 by positivity) a]
end
end Br
end
end

-- Module Main
def Main.Facts : Prop :=
  ((-(1342.73549091128205789 : ℝ)) ≤ (Numerics.«ener»)) ∧
  ((Numerics.«ener») ≤ (-(1342.73549091093900001 : ℝ))) ∧
  (((Numerics.«sbd» ((Numerics.«nk») + (1 : ℕ)) (0 : ℕ) (6 : ℕ) (1 : ℝ)) + (((-(1342.73549091093900001 : ℝ)) - (Numerics.«ener»)) * (Numerics.«sbd» (0 : ℕ) (0 : ℕ) (7 : ℕ) (-(1 : ℝ))))) < (0 : ℝ)) ∧
  True
theorem Facts.Poly (h : _root_.Facts) : Poly.Facts :=
  ⟨h.1, h.2.1, h.2.2.1, h.2.2.2.1, h.2.2.2.2.1, h.2.2.2.2.2.1, trivial⟩
theorem Facts.Job (h : _root_.Facts) : Job.Facts :=
  ⟨h.2.2.2.2.2.2.1, h.2.2.2.2.2.2.2.1, h.2.2.2.2.2.2.2.2.1, h.2.2.2.2.2.2.2.2.2.1, trivial⟩
theorem Facts.Tot (h : _root_.Facts) : Tot.Facts := …  -- left out, as it's much like another proof
theorem Facts.Main (h : _root_.Facts) : Main.Facts := …  -- left out, as it's much like another proof
section
theorem main : Facts → Claim (-1342.73549091128205789) ∧ ¬Claim (-1342.73549091093900001) := fun h => by
  --> ⊢ Claim (-1342.73549091128205789) ∧ ¬Claim (-1342.73549091093900001)
  obtain ⟨a,b,c,-⟩ := h.Main
  --> a : -1342.73549091128205789 ≤ Numerics.ener;  b : Numerics.ener ≤ -1342.73549091093900001
  --> c : Numerics.sbd (Numerics.nk + 1) 0 6 1 + (-1342.73549091093900001 - Numerics.ener) * Numerics.sbd 0 0 7 (-1) < 0
  obtain ⟨l,u⟩ := Br.both h.Poly h.Job h.Tot b c
  --> l : Numerics.ener ≤ quantity;  u : quantity < -1342.73549091093900001
  exact ⟨le_trans (le_of_eq_of_le (by norm_num) a) l, not_le.2 (u.trans_eq (by norm_num))⟩
end
```
